# BNH₅⁺ with bosons: bounds proved in Lean

## Problem

I want rigorous lower and upper bounds on the lowest energy, in hartree, that the following system would have if its 16 electrons were spinless bosons of the same mass and charge: the ion BNH₅⁺ (SMILES B[NH3+]). The lowest energy is the infimum of the spectrum, whether or not the particles stay together. The nuclei are fixed. The Hamiltonian is the nonrelativistic Coulomb one for point charges, with no other interaction. Energies include the repulsion of the fixed nuclei. The Lean file below gives their positions in bohr, and the masses in electron masses.

## Result

The exact value is between -172.54942 and -135.54153. The bounds differ by 21% of the size of the lower one.

## The claim in Lean 4

```lean
import Mathlib

open MeasureTheory

abbrev Space := EuclideanSpace ℝ (Fin 3)

/-- `N` quantum particles: their masses, their potential energy, and a condition on their wave function. -/
structure Particles (N : ℕ) where
  mass : Fin N → ℝ
  potential : (Fin N → Space) → ℝ
  Allowed : ((Fin N → Space) → ℝ) → Prop

def Particles.IsState {N : ℕ} (S : Particles N) (ψ : (Fin N → Space) → ℝ) : Prop :=
  ContDiff ℝ (⊤ : ℕ∞) ψ ∧ HasCompactSupport ψ ∧ S.Allowed ψ ∧ ∫ x, ψ x ^ 2 = 1

noncomputable def kinetic {N : ℕ} (mass : Fin N → ℝ) (ψ : (Fin N → Space) → ℝ)
    (x : Fin N → Space) : ℝ :=
  ∑ i, ∑ k, fderiv ℝ ψ x (Pi.single i (EuclideanSpace.single k 1)) ^ 2 / (2 * mass i)

noncomputable def Particles.energy {N : ℕ} (S : Particles N) (ψ : (Fin N → Space) → ℝ) : ℝ :=
  ∫ x, (kinetic S.mass ψ x + S.potential x * ψ x ^ 2)

noncomputable def Particles.groundEnergy {N : ℕ} (S : Particles N) : ℝ :=
  sInf (S.energy '' {ψ | S.IsState ψ})

/-- The Pauli principle for electrons, of which the first `up` have spin up and the rest spin down. -/
def Pauli {N : ℕ} (up : ℕ) (ψ : (Fin N → Space) → ℝ) : Prop :=
  ∀ i j : Fin N, i ≠ j → (i.val < up ↔ j.val < up) → ∀ x, ψ (x ∘ Equiv.swap i j) = -ψ x

/-- The Coulomb energy of electrons at `x`, among nuclei given as (charge, position). -/
noncomputable def coulomb {N : ℕ} (nuclei : List (ℝ × Space)) (x : Fin N → Space) : ℝ :=
  ∑ i, ((∑ j ∈ Finset.Iio i, 1 / ‖x i - x j‖) - (nuclei.map fun n => n.1 / ‖x i - n.2‖).sum)

/-- The Coulomb repulsion of the nuclei, with each pair counted once. -/
noncomputable def nuclearRepulsion : List (ℝ × Space) → ℝ
  | [] => 0
  | n :: rest => (rest.map fun m => n.1 * m.1 / ‖n.2 - m.2‖).sum + nuclearRepulsion rest

/-- `N` electrons, `up` of them with spin up, among fixed nuclei. -/
noncomputable def molecule (N up : ℕ) (nuclei : List (ℝ × Space)) : Particles N where
  mass _ := 1
  potential x := coulomb nuclei x + nuclearRepulsion nuclei
  Allowed := Pauli up

/-- The same particles, with a further condition on their wave function. -/
def Particles.restrict {N : ℕ} (S : Particles N) (P : ((Fin N → Space) → ℝ) → Prop) : Particles N :=
  { S with Allowed := fun ψ => S.Allowed ψ ∧ P ψ }

/-- The same particles, with `V` added to their potential energy. -/
def Particles.perturb {N : ℕ} (S : Particles N) (V : (Fin N → Space) → ℝ) : Particles N :=
  { S with potential := fun x => S.potential x + V x }

/-- The energy levels, by the min-max principle. They are counted from 0, with multiplicity. -/
noncomputable def Particles.level {N : ℕ} (S : Particles N) (k : ℕ) : ℝ :=
  sInf {E | ∃ ψ : Fin (k + 1) → (Fin N → Space) → ℝ, ∀ c : Fin (k + 1) → ℝ, ∑ a, c a ^ 2 = 1 →
    S.IsState (∑ a, c a • ψ a) ∧ S.energy (∑ a, c a • ψ a) ≤ E}

noncomputable def mean {N : ℕ} (f ψ : (Fin N → Space) → ℝ) : ℝ :=
  ∫ x, f x * ψ x ^ 2

/-- The value of `A` in the ground state, or its least value if there are several: the lower limit of
`A ψ` as the energy of `ψ` tends to the lowest. -/
noncomputable def Particles.groundValue {N : ℕ} (S : Particles N) (A : ((Fin N → Space) → ℝ) → ℝ) : ℝ :=
  sSup {a | ∃ ε > 0, ∀ ψ, S.IsState ψ → S.energy ψ ≤ S.groundEnergy + ε → a ≤ A ψ}

/-- Moving point charges, among any fixed nuclei. Particles with the same label are identical and have
the same spin projection. They are bosons if that label is in `bosons`, and otherwise fermions. -/
noncomputable def moving (N : ℕ) (mass charge : Fin N → ℝ) (label : Fin N → ℕ) (bosons : List ℕ)
    (fixed : List (ℝ × Space)) : Particles N where
  mass := mass
  potential x := (∑ i, ((∑ j ∈ Finset.Iio i, charge i * charge j / ‖x i - x j‖) +
    (fixed.map fun n => charge i * n.1 / ‖x i - n.2‖).sum)) + nuclearRepulsion fixed
  Allowed ψ := ∀ i j, i ≠ j → label i = label j →
    ∀ x, ψ (x ∘ Equiv.swap i j) = if label i ∈ bosons then ψ x else -ψ x

noncomputable def nuclei : List (ℝ × Space) :=
  [(5, !₂[0.013, 0.005, -1.743]), (7, !₂[0.009, 0.017, 1.194]), (1, !₂[-0.008, -2.036, -2.667]),
   (1, !₂[-0.01, 2.006, -2.747]), (1, !₂[1.305, -1.243, 1.932]), (1, !₂[-1.726, -0.625, 1.832]),
   (1, !₂[0.311, 1.756, 2.01])]

noncomputable def particles : Particles 16 :=
  moving 16
    (mass := ![1, 1, 1, 1, 1, 1, 1, 1, 1, 1, 1, 1, 1, 1, 1, 1])
    (charge := ![-1, -1, -1, -1, -1, -1, -1, -1, -1, -1, -1, -1, -1, -1, -1, -1])
    (label := ![0, 0, 0, 0, 0, 0, 0, 0, 0, 0, 0, 0, 0, 0, 0, 0])
    (bosons := [0]) (fixed := nuclei)

noncomputable def quantity : ℝ :=
  particles.groundEnergy

def Claim (bound : ℝ) : Prop :=
  bound ≤ quantity
```

## Numerical facts

These assertions were checked in ball arithmetic. The proof assumes them, as the proposition `Facts` about exact real numbers, with their definitions in the namespace `Numerics`. A body of `...` stands for an array in the certificate.

```python
bits = 56
def oc(p: Nat, k: Nat) -> Real: ...
def os(p: Nat) -> Real: ...
def ow(i: Nat, p: Nat) -> Real: ...
def no() -> Nat: ...
def nf() -> Nat: ...
def nb() -> Nat: ...
def nt() -> Nat: ...
def fc0(p: Nat, k: Nat) -> Real: ...
def fs0(p: Nat) -> Real: ...
def fw0(p: Nat) -> Real: ...
def bc(p: Nat, k: Nat) -> Real: ...
def bs(p: Nat) -> Real: ...
def bw(p: Nat) -> Real: ...
def mu() -> Real: ...
def tc(i: Nat, k: Nat) -> Real: ...
def th(i: Nat) -> Real: ...
def tn(i: Nat) -> Nat: ...
def tp(i: Nat) -> Nat: ...
def sv(i: Nat) -> Real: ...
def v3(x: Real, y: Real, z: Real, k: Nat) -> Real:
    return x if k == 0 else y if k == 1 else z
def nz(j: Nat) -> Real:
    return 5 if j == 0 else 7 if j == 1 else 1
def nc(j: Nat, k: Nat) -> Real:
    return v3(0.013,0.005,-1.743,k) if j == 0 else v3(0.009,0.017,1.194,k) if j == 1 else v3(-0.008,-2.036,-2.667,k) if j == 2 else v3(-0.01,2.006,-2.747,k) if j == 3 else v3(1.305,-1.243,1.932,k) if j == 4 else v3(-1.726,-0.625,1.832,k) if j == 5 else v3(0.311,1.756,2.01,k)
en = sum((nz(i)*nz(j)/sqrt(sum((nc(i,k)-nc(j,k))**2 for k in range(3))) if i < j else 0) for i in range(7) for j in range(7))
def kk(s: Real, q: Real) -> Real:
    return 2/sqrt(pi*s)*boys(0,q/s)
@table(no(),no())
def ov(p: Nat, q: Nat) -> Real:
    return exp(-sum((oc(p,k)-oc(q,k))**2 for k in range(3))/(os(p)+os(q)))/sqrt(pi*(os(p)+os(q)))**3
@table(no(),no())
def ps(p: Nat, q: Nat) -> Real:
    return os(p)*os(q)/(os(p)+os(q))
@table(no(),no(),3)
def pc(p: Nat, q: Nat, k: Nat) -> Real:
    return (os(q)*oc(p,k)+os(p)*oc(q,k))/(os(p)+os(q))
@table(16)
def nm(i: Nat) -> Real:
    return sum(ow(i,p)*ow(i,q)*ov(p,q) for p in range(no()) for q in range(no()))
@table(16,no(),no())
def dm(i: Nat, p: Nat, q: Nat) -> Real:
    return (ow(i,p)/sqrt(nm(i)))*(ow(i,q)/sqrt(nm(i)))*ov(p,q)
def eri(p: Nat, q: Nat) -> Real:
    @table(no(),no())
    def kt(a: Nat, b: Nat) -> Real:
        return kk(ps(p,q)+ps(a,b),sum((pc(p,q,k)-pc(a,b,k))**2 for k in range(3)))
    return sum(dm(i,p,q)*sum(dm(j,a,b)*kt(a,b) for a in range(no()) for b in range(no())) for i in range(16) for j in range(i))
def ek(i: Nat, k: Nat) -> Real:
    return sum(dm(i,p,q)*(4/(os(p)*os(q)))*(ps(p,q)/2+(pc(p,q,k)-oc(p,k))*(pc(p,q,k)-oc(q,k))) for p in range(no()) for q in range(no()))
def ea(i: Nat, j: Nat) -> Real:
    return sum(dm(i,p,q)*kk(ps(p,q),sum((pc(p,q,k)-nc(j,k))**2 for k in range(3))) for p in range(no()) for q in range(no()))
@table(7+nf(),3)
def fc(j: Nat, k: Nat) -> Real:
    return nc(j,k) if j < 7 else fc0(j-7,k)
@table(7+nf())
def fs(j: Nat) -> Real:
    return 0 if j < 7 else fs0(j-7)
@table(7+nf())
def fw(j: Nat) -> Real:
    return nz(j) if j < 7 else fw0(j-7)
def ve(t: Real) -> Real:
    return t*t if 2*t <= 1 else 2+t
def se(w: Real, s: Real, r: Real, h: Real) -> Real:
    return w*(r*r+3*s/2)/(2*r**5) if 0 <= w else -w*((r-h)**2+3*s)/(r-h)**5
def by0(x: Real) -> Real:
    return sqrt(pi)/2*erf(sqrt(x))/sqrt(x) if 0 < x else boys(0,x)
def by1(x: Real) -> Real:
    return (by0(x)-exp(-x))/(2*x) if 0.0001 < x else boys(1,x)
def kq(s: Real, q: Real) -> Real:
    return 2/sqrt(pi*s)*by0(q/s)
def cell(x: Real, y: Real, z: Real, b: Real, s: Real) -> Real:
    h = 1.7321*b
    @table(7+nf(),3)
    def Y(j: Nat, k: Nat) -> Real:
        return v3(x,y,z,k)-fc(j,k)
    @table(7+nf())
    def R(j: Nat) -> Real:
        return sqrt(sum(Y(j,k)**2 for k in range(3))+fs(j))
    @table(7+nf(),3)
    def U(j: Nat, k: Nat) -> Real:
        return Y(j,k)/R(j)
    @table(7+nf())
    def W(j: Nat) -> Real:
        return fw(j)/R(j)
    @table(3)
    def A(k: Nat) -> Real:
        return sum(fw(j)*U(j,k) for j in range(7+nf()))
    @table(3,3)
    def J(k: Nat, l: Nat) -> Real:
        return (sum(W(j) for j in range(7+nf())) if k == l else 0)-sum(W(j)*U(j,k)*U(j,l) for j in range(7+nf()))
    e = sum(abs(fw(j))*ve(h/R(j)) for j in range(7+nf()))
    @table(nf())
    def g(j: Nat) -> Real:
        return fw(7+j)*((R(7+j)**2+3*fs(7+j)/2)/R(7+j)**4)
    @table(nb())
    def Q(j: Nat) -> Real:
        return sum((v3(x,y,z,k)-bc(j,k))**2 for k in range(3))
    @table(nb())
    def B(j: Nat) -> Real:
        return bw(j)*(2/sqrt(pi*(s+bs(j)))*by1(Q(j)/(s+bs(j)))/(s+bs(j)))
    t1 = sum(fw(7+j)*(1/R(7+j)+fs(7+j)/(2*R(7+j)**3))-se(fw(7+j),fs(7+j),R(7+j),h)*h**2 for j in range(nf()))
    t2 = sum(bw(j)*kq(s+bs(j),Q(j))-B(j)*h**2 for j in range(nb()))
    an = sqrt(sum(A(k)**2 for k in range(3)))
    t3 = an**2/2+an*e+(sqrt(sum(J(k,l)**2 for k in range(3) for l in range(3)))*h+e)**2/2
    t4 = sum(abs(sum(g(j)*U(7+j,k) for j in range(nf()))+sum(2*B(j)*(v3(x,y,z,k)-bc(j,k)) for j in range(nb()))+sum(A(l)*J(l,k) for l in range(3)))*b for k in range(3))
    return t1+t2-t3-t4-1/sqrt(pi*(s+s))-mu() if 0 < s and all(0 < R(j) for j in range(7+nf())) and all(h < R(7+j) for j in range(nf())) else -1
assert 0 < no() and all(0 < os(p) for p in range(no())) and all(0 < nm(i) and all(0 < ow(i,p) for p in range(no())) for i in range(16))
assert show(sum(ek(i,k)/2 for i in range(16) for k in range(3))+(sum(eri(p,q) for p in range(no()) for q in range(no()))-sum(nz(j)*ea(i,j) for i in range(16) for j in range(7))+en)) < -135.54153
assert all(0 < bs(j) and 0 <= bw(j) for j in range(nb()))
assert all(0 <= fs(j) and fs(j) <= 25 and sum(fc(j,k)**2 for k in range(3)) <= 25 for j in range(7+nf()))
assert -172.54942 <= show(16*mu()-sum(bw(i)*bw(j)*kk(bs(i)+bs(j),sum((bc(i,k)-bc(j,k))**2 for k in range(3))) for i in range(nb()) for j in range(nb()))/2+en)
assert mu() <= -sum(abs(fw(7+j))*0.0001 for j in range(nf()))-(abs(sum(fw(j) for j in range(7+nf())))+sum(abs(fw(j))*0.0001 for j in range(7+nf())))**2/2-1/sqrt(pi*2000000)
assert 0 < nt() and th(0) == 1048576 and all(tc(0,k) == 0 for k in range(3))
def sub(i: Nat, n: Nat, k: Nat, a: Nat) -> Real:
    return tc(i,k)-th(i)+(2*real(a)+1)*(th(i)/n)
assert all(0 < th(i) and ((tn(i) == 0 and all(tp(i)+4*a+2*b+c < nt() and i < tp(i)+4*a+2*b+c and th(tp(i)+4*a+2*b+c) == th(i)/2 and tc(tp(i)+4*a+2*b+c,0) == sub(i,2,0,a) and tc(tp(i)+4*a+2*b+c,1) == sub(i,2,1,b) and tc(tp(i)+4*a+2*b+c,2) == sub(i,2,2,c) for a in range(2) for b in range(2) for c in range(2))) or (0 < tn(i) and all(0 <= cell(sub(i,tn(i),0,a),sub(i,tn(i),1,b),sub(i,tn(i),2,c),th(i)/tn(i),sv(tp(i)+(a*tn(i)+b)*tn(i)+c)) for a in range(tn(i)) for b in range(tn(i)) for c in range(tn(i))))) for i in range(nt()))
```

The certificate's arrays, by value or by size: oc: 48 × 3; os: 48; ow: 16 × 48; no = 48; nf = 75; nb = 19; nt = 89321; fc0: 75 × 3; fs0: 75; fw0: 75; bc: 19 × 3; bs: 19; bw: 19; mu = -2.220518102769446; tc: 89321 × 3; th: 89321; tn: 89321; tp: 89321; sv: 2628653.

The calls to `show` printed:

```text
[-135.5415315817043264701169 +/- 4.26e-12]
[-172.5494123140914588532269 +/- 1.96e-13]
```

## Proof

Comments that start with `-->` or `/->` are Lean's own output: what is new in the first goal and its hypotheses before the next tactic, apart from very long entries. In them, … is a subterm that hasn't changed since that goal or hypothesis was last shown.

```lean
open MeasureTheory Real Finset Numerics ProbabilityTheory Filter Topology
noncomputable section
set_option maxHeartbeats 600000
section
variable {α : Type} [MeasurableSpace α] {μ : Measure α} {f g : α → ℝ} {a b : ℝ}
structure HI (μ : Measure α) (f : α → ℝ) (a : ℝ) : Prop where
  i : Integrable f μ
  e : ∫ x, f x ∂μ = a
lemma HI.of (h : ∫ x, f x ∂μ = a) (n : a ≠ 0) : HI μ f a := ⟨.of_integral_ne_zero (h ▸ n),h⟩
lemma HI.add (h : HI μ f a) (k : HI μ g b) : HI μ (fun x => f x+g x) (a+b) := ⟨h.i.add k.i,by rw [integral_add h.i k.i,h.e,k.e]⟩
lemma HI.sub (h : HI μ f a) (k : HI μ g b) : HI μ (fun x => f x-g x) (a-b) := ⟨h.i.sub k.i,by rw [integral_sub h.i k.i,h.e,k.e]⟩
lemma HI.mul (h : HI μ f a) (c : ℝ) : HI μ (fun x => c*f x) (c*a) := ⟨h.i.const_mul c,by rw [integral_const_mul,h.e]⟩
lemma HI.sum {ι : Type} (s : Finset ι) {f : ι → α → ℝ} {a : ι → ℝ} (h : ∀ i ∈ s, HI μ (f i) (a i)) : HI μ (fun x => ∑ i ∈ s,f i x) (∑ i ∈ s,a i) := …  -- left out, as it's much like another proof
lemma HI.c (h : HI μ f a) (k : ∀ x,f x=g x) (e : a=b) : HI μ g b := by rwa [←funext k,←e]
lemma HI.le (h : HI μ f a) (k : HI μ g b) (l : ∀ᵐ x ∂μ,f x ≤ g x) : a ≤ b := by rw [←h.e,←k.e];exact integral_mono_ae h.i k.i l
lemma HI.pos (h : HI μ f a) (l : ∀ᵐ x ∂μ,0 ≤ f x) : 0 ≤ a := h.e ▸ integral_nonneg_of_ae l
lemma HI.fub {β : Type} [MeasurableSpace β] {ν : Measure β} [SFinite μ] [SFinite ν] {F : α×β → ℝ} (k : HI μ f a) (m : Measurable F) (p : ∀ x,0 ≤ F x) (h : ∀ᵐ x ∂μ,HI ν (fun y => F (x,y)) (f x)) : HI (μ.prod ν) F a := by
  have e : f =ᵐ[μ] fun x => ∫ y,F (x,y) ∂ν := h.mono fun x h => h.e.symm
  have i : Integrable F (μ.prod ν) := (integrable_prod_iff m.aestronglyMeasurable).2 ⟨h.mono fun x h => h.i,by simpa only [norm_of_nonneg (p _)] using k.i.congr e⟩
  exact ⟨i,by rw [integral_prod _ i,←integral_congr_ae e,k.e]⟩
lemma HI.map {β : Type} [MeasurableSpace β] {ν : Measure β} {T : β → α} (h : HI μ f a) (m : MeasurePreserving T ν μ) : HI ν (fun x => f (T x)) a := …  -- left out, as it's much like another proof
def wd (μ : Measure α) (g : α → ℝ) := μ.withDensity fun x => ENNReal.ofReal (g x)
lemma hwd (m : Integrable g μ) (p : ∀ x,0 ≤ g x) : HI (wd μ g) f a ↔ HI μ (fun x => g x*f x) a := by
  have A := integrable_withDensity_iff_integrable_smul₀' (g:=f) m.aemeasurable.ennreal_ofReal (by simp)
  --> A : Integrable f (μ.withDensity fun x => ENNReal.ofReal (g x)) ↔ Integrable (fun x => (ENNReal.ofReal (g x)).toReal • f x) μ
  have B := integral_withDensity_eq_integral_toReal_smul₀ m.aemeasurable.ennreal_ofReal (by simp) f
  --> B : (∫ (x : α), f x ∂μ.withDensity fun x => ENNReal.ofReal (g x)) = ∫ (x : α), (ENNReal.ofReal (g x)).toReal • f x ∂μ
  simp only [ENNReal.toReal_ofReal (p _),smul_eq_mul] at A B
  --> A : Integrable f (μ.withDensity fun x => ENNReal.ofReal (g x)) ↔ Integrable (fun x => g x * f x) μ
  --> B : (∫ (x : α), f x ∂μ.withDensity fun x => ENNReal.ofReal (g x)) = ∫ (x : α), g x * f x ∂μ
  exact ⟨fun h => ⟨A.1 h.i,B.symm.trans h.e⟩,fun h => ⟨A.2 h.i,B.trans h.e⟩⟩
lemma wda (m : Integrable g μ) (p : ∀ x,0 ≤ g x) {s} (h : MeasurableSet s) : wd μ g s = ENNReal.ofReal (∫ x in s,g x ∂μ) := by
  rw [wd,withDensity_apply _ h,ofReal_integral_eq_lintegral_ofReal m.restrict (ae_of_all _ p)]
lemma marg [SigmaFinite μ] {n} {r : Fin n → α → ℝ} (h : ∀ i,HI μ (r i) 1) (p : ∀ i x,0 ≤ r i x) :
  (∀ i (f : α → ℝ) a,HI μ (fun x => r i x*f x) a → HI (Measure.pi fun _ => μ) (fun x => (∏ l,r l (x l))*f (x i)) a) ∧
  (∀ i j (f : α×α → ℝ) a,i≠j → HI (μ.prod μ) (fun x => r i x.1*r j x.2*f x) a → HI (Measure.pi fun _ => μ) (fun x => (∏ l,r l (x l))*f (x i,x j)) a) := by
  have P i : IsProbabilityMeasure (wd μ (r i)) := ⟨by simp [wda (h i).i (p i) .univ,(h i).e]⟩
  have I := Integrable.fintype_prod fun i => (h i).i
  --> I : Integrable (fun x => ∏ i, r i (x i)) (Measure.pi fun i => μ)
  have Q (x : Fin n → α) : 0 ≤ ∏ l,r l (x l) := prod_nonneg fun _ _ => p _ _
  have E : Measure.pi (fun i => wd μ (r i)) = wd (Measure.pi fun _ => μ) fun x => ∏ l,r l (x l) := by
    refine Measure.pi_eq fun s hs => ?_
    --> s : Fin n → Set α;  hs : ∀ (i : Fin n), MeasurableSet (s i)
    --> ⊢ (wd (Measure.pi fun x => μ) fun x => ∏ l, r l (x l)) (Set.univ.pi s) = ∏ i, (wd μ (r i)) (s i)
    rw [wda I Q (.univ_pi hs),Measure.restrict_pi_pi,integral_fintype_prod_eq_prod,ENNReal.ofReal_prod_of_nonneg fun i _ => integral_nonneg (p i)]
    --> ⊢ ∏ i, ENNReal.ofReal (∫ (x : α) in s i, r i x ∂μ) = ∏ i, (wd μ (r i)) (s i)
    exact prod_congr rfl fun i _ => (wda (h i).i (p i) (hs i)).symm
  --> E : (Measure.pi fun i => wd μ (r i)) = wd (Measure.pi fun x => μ) fun x => ∏ l, r l (x l)
  have M := measurePreserving_eval fun i => wd μ (r i)
  --> M : ∀ (i : Fin n), MeasurePreserving (Function.eval i) (Measure.pi fun i => wd μ (r i)) (wd μ (r i))
  constructor
  --> ⊢ ∀ (i : Fin n) (f : α → ℝ) (a : ℝ), …
  · intro i f a k
    --> i : Fin n;  f : α → ℝ;  a : ℝ;  k : HI μ (fun x => r i x * f x) a
    rw [←hwd I Q,←E]
    --> ⊢ HI (Measure.pi fun i => wd μ (r i)) (fun x => f (x i)) a
    exact ((hwd (h i).i (p i)).2 k).map (M i)
  --> ⊢ ∀ (i j : Fin n) (f : α × α → ℝ) (a : ℝ), i ≠ j → HI (μ.prod μ) (fun x => r i x.1 * r j x.2 * f x) a → HI (Measure.pi fun x => μ) (fun x => (∏ l, r l (x l)) * f (x i, x j)) a
  · intro i j f a ne k
    --> i j : Fin n;  f : α × α → ℝ;  a : ℝ;  ne : i ≠ j
    --> k : HI (μ.prod μ) (fun x => r i x.1 * r j x.2 * f x) a
    rw [←hwd I Q,←E]
    --> ⊢ HI (Measure.pi fun i => wd μ (r i)) (fun x => f (x i, x j)) a
    refine ((hwd ((h i).i.mul_prod (h j).i) fun x => mul_nonneg (p _ _) (p _ _)).2 k).map ⟨by fun_prop,?_⟩
    --> ⊢ Measure.map (fun x => (x i, x j)) (Measure.pi fun i => wd μ (r i)) = wd (μ.prod μ) fun z => r i z.1 * r j z.2
    have := ((iIndepFun_pi (μ:=fun i => wd μ (r i)) (X:=fun _ x => x) fun _ => aemeasurable_id).indepFun ne).map_prod_eq_prod_map_map (M i).aemeasurable (M j).aemeasurable
    --> this : Measure.map (fun ω => (Function.eval i ω, Function.eval j ω)) (Measure.pi fun i => wd μ (r i)) = (Measure.map (Function.eval i) (Measure.pi fun i => wd μ (r i))).prod (Measure.map (Function.eval j) (Measure.pi fun i => wd μ (r i)))
    erw [this,(M i).map_eq,(M j).map_eq]
    --> ⊢ (wd μ (r i)).prod (wd μ (r j)) = wd (μ.prod μ) fun z => r i z.1 * r j z.2
    simp only [wd,ENNReal.ofReal_mul (p _ _)]
    --> ⊢ (μ.withDensity fun x => ENNReal.ofReal (r i x)).prod (μ.withDensity fun x => ENNReal.ofReal (r j x)) = (μ.prod μ).withDensity fun x => ENNReal.ofReal (r i x.1) * ENNReal.ofReal (r j x.2)
    exact prod_withDensity₀ (h i).i.aemeasurable.ennreal_ofReal (h j).i.aemeasurable.ennreal_ofReal
end
lemma ns (x : Space) : ‖x‖^2=∑ k,x k^2 := by simp [EuclideanSpace.norm_sq_eq]
def G (s : ℝ) (a x : Space) := exp (-‖a-x‖^2/s)/√(π*s)^3
lemma G0 (s a x) : 0 ≤ G s a x := by unfold G;/-> ⊢ 0 ≤ rexp (-‖a - x‖ ^ 2 / s) / √(π * s) ^ 3 -/ positivity
lemma Gp {s} (h : 0<s) (a x) : 0<G s a x := by unfold G;positivity
lemma Gs (s a x) : G s a x=G s x a := by simp [G,norm_sub_rev]
def mid (s t : ℝ) (a b : Space) := (s+t)⁻¹ • (t•a+s•b)
lemma GG {s t} (h : 0<s) (k : 0<t) (a b x) : G s a x*G t b x=G (s+t) a b*G (s*t/(s+t)) (mid s t a b) x := by
  simp only [G,div_mul_div_comm,←exp_add,←mul_pow]
  congr 2
  · simp [ns,Fin.sum_univ_three,mid];field_simp;ring
  · rw [←sqrt_mul (by positivity),←sqrt_mul (by positivity)];congr 1;field_simp
lemma Gm {s} (h : 0<s) (m : Space) (k : Fin 3) : HI volume (G s m) 1 ∧ ∀ a b,HI volume (fun x => G s m x*((x k-a)*(x k-b))) (s/2+(m k-a)*(m k-b)) := by
  obtain ⟨v,hv⟩ : ∃ v : NNReal,(v:ℝ)=s/2 := ⟨⟨s/2,by positivity⟩,rfl⟩
  have v0 : v≠0 := by rintro rfl;simp at hv;/-> hv : 0 = s / 2  ⊢ False -/ linarith
  have A (f : ℝ → ℝ) (a) (H : HI (gaussianReal (m k) v) f a) : HI volume (fun x => G s m x*f (x k)) a := by
    rw [gaussianReal_of_var_ne_zero _ v0] at H
    --> H : HI (ℙ.withDensity (gaussianPDF (m.ofLp k) v)) f a
    have := (marg (μ:=volume) (r:=fun k => gaussianPDFReal (m k) v) (fun k => .of (integral_gaussianPDFReal_eq_one _ v0) one_ne_zero) fun _ => gaussianPDFReal_nonneg _ _).1 k f a ((hwd (integrable_gaussianPDFReal _ _) (gaussianPDFReal_nonneg _ _)).1 H)
    --> this : HI (Measure.pi fun x => ℙ) (fun x => (∏ l, gaussianPDFReal (m.ofLp l) v (x l)) * f (x k)) a
    refine (this.map (PiLp.volume_preserving_ofLp (Fin 3))).c (fun x => ?_) rfl
    --> x : WithLp 2 (Fin 3 → ℝ)
    --> ⊢ (∏ l, gaussianPDFReal (m.ofLp l) v (x.ofLp l)) * f (x.ofLp k) = G s m x * f (x.ofLp k)
    congr 1
    --> ⊢ ∏ l, gaussianPDFReal (m.ofLp l) v (x.ofLp l) = G s m x
    simp only [gaussianPDFReal,prod_mul_distrib,←exp_sum,hv,show 2*π*(s/2)=π*s by ring,G,Fin.prod_const]
    --> ⊢ (√(π * s))⁻¹ ^ 3 * rexp (∑ x_1, -(x.ofLp x_1 - m.ofLp x_1) ^ 2 / (2 * (s / 2))) = rexp (-‖m - x‖ ^ 2 / s) / √(π * s) ^ 3
    rw [inv_pow,inv_mul_eq_div];congr 2;simp [ns,Fin.sum_univ_three];/-> ⊢ -(x.ofLp 0 - m.ofLp 0) ^ 2 / (2 * (s / 2)) + -(x.ofLp 1 - m.ofLp 1) ^ 2 / (2 * (s / 2)) + -(x.ofLp 2 - m.ofLp 2) ^ 2 / (2 * (s / 2)) = (-(m.ofLp 2 - x.ofLp 2) ^ 2 + (-(m.ofLp 1 - x.ofLp 1) ^ 2 + -(m.ofLp 0 - x.ofLp 0) ^ 2)) / s -/ ring
  have h0 : HI (gaussianReal (m k) v) (fun _ => 1) 1 := .of (by simp) one_ne_zero
  --> h0 : HI (gaussianReal (m.ofLp k) v) (fun x => 1) 1
  have h1 : HI (gaussianReal (m k) v) (fun x => x) (m k) := ⟨(memLp_id_gaussianReal 1).integrable (by simp),by simp⟩
  have h2 : HI (gaussianReal (m k) v) (fun x => (x-m k)^2) v := .of (by
    --> ⊢ ∫ (x : ℝ), (x - m.ofLp k) ^ 2 ∂gaussianReal (m.ofLp k) v = ↑v
    have := variance_fun_id_gaussianReal (μ:=m k) (v:=v)
    --> this : Var[fun x => x; gaussianReal (m.ofLp k) v] = ↑v
    rw [variance_eq_integral (by fun_prop)] at this
    --> this : ∫ (ω : ℝ), (ω - ∫ (x : ℝ), x ∂gaussianReal (m.ofLp k) v) ^ 2 ∂gaussianReal (m.ofLp k) v = ↑v
    simpa using this) (by simpa)
  exact ⟨(A _ _ h0).c (by simp) rfl,fun a b => A (fun x => (x-a)*(x-b)) _ (((h2.add (h1.mul (2*m k-a-b))).add (h0.mul (a*b-m k^2))).c (fun x => by ring) (by rw [hv];/-> a b : ℝ  ⊢ s / 2 + (2 * m.ofLp k - a - b) * m.ofLp k + (a * b - m.ofLp k ^ 2) * 1 = s / 2 + (m.ofLp k - a) * (m.ofLp k - b) -/ ring))⟩
lemma GI {s t} (h : 0<s) (k : 0<t) (a b) : HI volume (fun x => G s a x*G t b x) (G (s+t) a b) :=
  ((Gm (by positivity) _ 0).1.mul _).c (fun x => (GG h k a b x).symm) (mul_one _)
def K (s : ℝ) (a b : Space) := kk s (‖a-b‖^2)
lemma Ks (s a b) : K s a b=K s b a := by simp [K,norm_sub_rev]
lemma Kp {s} (h : 0<s) (a b) : 0<K s a b := by
  unfold K kk boys
  refine mul_pos (by positivity) (intervalIntegral.intervalIntegral_pos_of_pos (Continuous.intervalIntegrable (by fun_prop) _ _) (fun x => by simp [exp_pos]) one_pos)
lemma sbs {p : ℝ} (h : 0<p) (s : ℝ) (a b) {I : Set ℝ} (m : MeasurableSet I) (P : ∀ t∈I,0<t) (Q : ∀ t,0<t → (t∈I ↔ s < p/t^2)) (s0 : 0 ≤ s) : ∫ t in Set.Ioi 0,π*G (s+t) a b = 2/√(π*p)*∫ t in I,exp (-(‖a-b‖^2/p)*t^2) := by
  have E : (fun t => p/t^2-s) '' I=Set.Ioi 0 := by
    ext y;constructor
    --> y : ℝ  ⊢ y ∈ (fun t => p / t ^ 2 - s) '' I → y ∈ Set.Ioi 0
    · rintro ⟨t,ht,rfl⟩;/-> t : ℝ;  ht : t ∈ I  ⊢ (fun t => p / t ^ 2 - s) t ∈ Set.Ioi 0 -/ exact sub_pos.2 ((Q t (P t ht)).1 ht)
    --> y : ℝ  ⊢ y ∈ Set.Ioi 0 → y ∈ (fun t => p / t ^ 2 - s) '' I
    · intro (hy : 0<y)
      --> hy : 0 < y
      have e : p/√(p/(s+y))^2=s+y := by rw [sq_sqrt (by positivity)];/-> ⊢ p / (p / (s + y)) = s + y -/ field_simp
      exact ⟨√(p/(s+y)),(Q _ (by positivity)).2 (by linarith),by simp only [e];/-> ⊢ s + y - s = y -/ ring⟩
  rw [←E,integral_image_eq_integral_abs_deriv_smul m (f':=fun t => -(2*p/t^3)),←integral_const_mul]
  --> ⊢ ∫ (x : ℝ) in I, |(-(2 * p / x ^ 3))| • (π * G (s + (p / x ^ 2 - s)) a b) = ∫ (a_1 : ℝ) in I, 2 / √(π * p) * rexp (-(‖a - b‖ ^ 2 / p) * a_1 ^ 2)
  · refine setIntegral_congr_fun m fun t ht => ?_
    --> t : ℝ;  ht : t ∈ I
    --> ⊢ |(-(2 * p / t ^ 3))| • (π * G (s + (p / t ^ 2 - s)) a b) = 2 / √(π * p) * rexp (-(‖a - b‖ ^ 2 / p) * t ^ 2)
    have := P t ht
    --> this : 0 < t
    simp only [G,add_sub_cancel,abs_neg,smul_eq_mul]
    --> ⊢ |2 * p / t ^ 3| * (π * (rexp (-‖a - b‖ ^ 2 / (p / t ^ 2)) / √(π * (p / t ^ 2)) ^ 3)) = …
    rw [abs_of_pos (by positivity),←mul_div_assoc π p,sqrt_div (by positivity),sqrt_sq this.le,div_pow,pow_succ (√_) 2,sq_sqrt (by positivity)]
    --> ⊢ 2 * p / t ^ 3 * (π * (rexp (-‖a - b‖ ^ 2 / (p / t ^ 2)) / (π * p * √(π * p) / t ^ 3))) = …
    field_simp
  --> ⊢ ∀ x ∈ I, HasDerivWithinAt (fun t => p / t ^ 2 - s) (-(2 * p / x ^ 3)) I x
  · intro t ht
    --> t : ℝ;  ht : t ∈ I  ⊢ HasDerivWithinAt (fun t => p / t ^ 2 - s) (-(2 * p / t ^ 3)) I t
    have := P t ht
    --> this : 0 < t
    refine ((((hasDerivAt_const t p).fun_div (hasDerivAt_pow 2 t) (by positivity)).sub_const s).congr_deriv ?_).hasDerivWithinAt
    --> ⊢ (0 * t ^ 2 - p * (↑2 * t ^ (2 - 1))) / (t ^ 2) ^ 2 = -(2 * p / t ^ 3)
    simp;/-> ⊢ -(p * (2 * t)) / (t ^ 2) ^ 2 = -(2 * p / t ^ 3) -/ field_simp
  --> ⊢ Set.InjOn (fun t => p / t ^ 2 - s) I
  · intro x hx y hy e
    --> x : ℝ;  hx : x ∈ I;  y : ℝ;  hy : y ∈ I;  e : (fun t => p / t ^ 2 - s) x = (fun t => p / t ^ 2 - s) y
    --> ⊢ x = y
    have := P x hx;have := P y hy
    --> this✝ : 0 < x;  this : 0 < y
    simp only [sub_left_inj] at e
    --> e : p / x ^ 2 = p / y ^ 2
    field_simp at e;/-> e : y ^ 2 = x ^ 2 -/ nlinarith
lemma KI {s} (h : 0<s) (a b) : HI (volume.restrict (Set.Ioi 0)) (fun t => π*G (s+t) a b) (K s a b) := by
  refine .of ?_ (Kp h a b).ne'
  --> ⊢ ∫ (x : ℝ) in Set.Ioi 0, π * G (s + x) a b = K s a b
  rw [sbs h s a b (I:=Set.Ioo 0 1) measurableSet_Ioo (fun _ h => h.1) _ h.le]
  --> ⊢ 2 / √(π * s) * ∫ (t : ℝ) in Set.Ioo 0 1, rexp (-(‖a - b‖ ^ 2 / s) * t ^ 2) = K s a b
  · simp [K,kk,boys,intervalIntegral.integral_of_le,integral_Ioc_eq_integral_Ioo]
  --> ⊢ ∀ (t : ℝ), 0 < t → (t ∈ Set.Ioo 0 1 ↔ s < s / t ^ 2)
  · intro t ht
    --> t : ℝ;  ht : 0 < t  ⊢ t ∈ Set.Ioo 0 1 ↔ s < s / t ^ 2
    rw [lt_div_iff₀ (by positivity),mul_lt_iff_lt_one_right h];/-> ⊢ t ∈ Set.Ioo 0 1 ↔ t ^ 2 < 1 -/ simp [ht,abs_of_pos ht]
lemma half {s r : ℝ} (h : 0<s) (k : 0<r) : 2/√(π*s)*∫ t in Set.Ioi 0,exp (-(r^2/s)*t^2)=1/r := by
  rw [integral_gaussian_Ioi,div_div_eq_mul_div,sqrt_div (by positivity),sqrt_sq k.le];/-> ⊢ 2 / √(π * s) * (√(π * s) / r / 2) = 1 / r -/ field_simp
lemma CI {a b : Space} (h : a≠b) : HI (volume.restrict (Set.Ioi 0)) (fun t => π*G t a b) (1/‖a-b‖) := by
  have p := norm_sub_pos_iff.2 h
  --> p : 0 < ‖a - b‖
  have := sbs one_pos 0 a b (I:=Set.Ioi 0) measurableSet_Ioi (fun _ h => h) (fun t h => iff_of_true h (by positivity)) le_rfl
  --> this : ∫ (t : ℝ) in Set.Ioi 0, π * G (0 + t) a b = 2 / √(π * 1) * ∫ (t : ℝ) in Set.Ioi 0, rexp (-(‖a - b‖ ^ 2 / 1) * t ^ 2)
  rw [half one_pos p] at this
  --> this : ∫ (t : ℝ) in Set.Ioi 0, π * G (0 + t) a b = 1 / ‖a - b‖
  exact .of (by simpa using this) (by positivity)
lemma Kle {s} (k : 0<s) {a b : Space} (h : a≠b) : K s a b ≤ 1/‖a-b‖ := by
  have p := norm_sub_pos_iff.2 h
  rw [←half k p,K,kk,boys,intervalIntegral.integral_of_le zero_le_one]
  simp only [mul_zero,pow_zero,one_mul]
  exact mul_le_mul_of_nonneg_left (setIntegral_mono_set (integrable_exp_neg_mul_sq (by positivity)).integrableOn (ae_of_all _ fun _ => (exp_pos _).le) (ae_of_all _ fun _ h => h.1)) (by positivity)
lemma cnv {s t} (h : 0<s) (k : 0 ≤ t) (a b) {f : Space → ℝ} (H : ∀ᵐ x,HI (volume.restrict (Set.Ioi 0)) (fun u => π*G (t+u) x b) (f x)) : HI volume (fun x => G s a x*f x) (K (s+t) a b) := by
  have := (KI (s:=s+t) (by positivity) a b).fub (ν:=volume) (F:=fun z : ℝ×Space => G s a z.2*(π*G (t+z.1) z.2 b)) (by unfold G;fun_prop) (fun _ => by unfold G;positivity) (by
    --> ⊢ ∀ᵐ (x : ℝ) ∂ℙ.restrict (Set.Ioi 0), HI ℙ (fun y => G s a (x, y).2 * (π * G (t + (x, y).1) (x, y).2 b)) (π * G (s + t + x) a b)
    filter_upwards [ae_restrict_mem measurableSet_Ioi] with u (hu : 0<u)
    --> u : ℝ;  hu : 0 < u  ⊢ HI ℙ (fun y => G s a y * (π * G (t + u) y b)) (π * G (s + t + u) a b)
    exact ((GI h (t:=t+u) (by positivity) a b).mul π).c (fun x => by rw [Gs _ b];ring) (by rw [add_assoc]))
  --> this : HI ((ℙ.restrict (Set.Ioi 0)).prod ℙ) (fun z => G s a z.2 * (π * G (t + z.1) z.2 b)) (K (s + t) a b)
  have e : _ =ᵐ[volume] _ := H.mono fun x h => (h.mul (G s a x)).e
  --> e : (fun x => ∫ (x_1 : ℝ) in Set.Ioi 0, G s a x * (π * G (t + x_1) x b)) =ᵐ[ℙ] fun x => G s a x * f x
  exact ⟨this.i.integral_prod_right.congr e,by rw [←this.e,integral_prod_symm _ this.i];/-> ⊢ ∫ (x : Space), G s a x * f x = ∫ (y : Space), ∫ (x : ℝ) in Set.Ioi 0, G s a (x, y).2 * (π * G (t + (x, y).1) (x, y).2 b) -/ exact (integral_congr_ae e).symm⟩
lemma GC {s} (h : 0<s) (a b) : HI volume (fun x => G s a x*(1/‖x-b‖)) (K s a b) := by
  refine (cnv h le_rfl a b ?_).c (fun _ => rfl) (by simp)
  --> ⊢ ∀ᵐ (x : Space), HI (ℙ.restrict (Set.Ioi 0)) (fun u => π * G (0 + u) x b) (1 / ‖x - b‖)
  filter_upwards [volume.ae_ne b] with x hx
  --> x : Space;  hx : x ≠ b
  simpa using CI hx
lemma GCC {s t} (h : 0<s) (k : 0<t) (a b) : HI (volume.prod volume) (fun x : Space×Space => G s a x.1*G t b x.2*(1/‖x.1-x.2‖)) (K (s+t) a b) :=
  (cnv h k.le a b (ae_of_all _ fun x => KI k x b)).fub (by unfold G;fun_prop) (fun _ => by unfold G;positivity) (ae_of_all _ fun x => ((GC k b x).mul (G s a x)).c (fun y => by simp [norm_sub_rev,mul_assoc]) (by rw [Ks]))
lemma PD {ι : Type} (I : Finset ι) (w s : ι → ℝ) (c : ι → Space) (h : ∀ i∈I,0<s i) : 0 ≤ ∑ i∈I,∑ j∈I,w i*w j*K (s i+s j) (c i) (c j) := by
  apply (HI.sum I fun i hi => HI.sum I fun j hj => (KI (add_pos (h i hi) (h j hj)) (c i) (c j)).mul (w i*w j)).pos
  --> ⊢ ∀ᵐ (x : ℝ) ∂ℙ.restrict (Set.Ioi 0), 0 ≤ ∑ i ∈ I, ∑ i_1 ∈ I, w i * w i_1 * (π * G (s i + s i_1 + x) (c i) (c i_1))
  filter_upwards [ae_restrict_mem measurableSet_Ioi] with u (hu : 0<u)
  --> u : ℝ;  hu : 0 < u  ⊢ 0 ≤ ∑ i ∈ I, ∑ i_1 ∈ I, w i * w i_1 * (π * G (s i + s i_1 + u) (c i) (c i_1))
  have := HI.sum I fun i hi => HI.sum I fun j hj => (GI (add_pos (h i hi) (half_pos hu)) (add_pos (h j hj) (half_pos hu)) (c i) (c j)).mul (π*w i*w j)
  --> this : HI ℙ (fun x => ∑ i ∈ I, ∑ i_1 ∈ I, π * w i * w i_1 * (G (s i + u / 2) (c i) x * G (s i_1 + u / 2) (c i_1) x)) (∑ i ∈ I, ∑ i_1 ∈ I, π * w i * w i_1 * G (s i + u / 2 + (s i_1 + u / 2)) (c i) (c i_1))
  refine (this.c (g:=fun x => π*(∑ i∈I,w i*G (s i+u/2) (c i) x)^2) (fun x => ?_) ?_).pos (ae_of_all _ fun x => by positivity)
  --> x : Space
  --> ⊢ ∑ i ∈ I, ∑ i_1 ∈ I, π * w i * w i_1 * (G (s i + u / 2) (c i) x * G (s i_1 + u / 2) (c i_1) x) = π * (∑ i ∈ I, w i * G (s i + u / 2) (c i) x) ^ 2
  · rw [sq,sum_mul_sum];simp only [mul_sum];congr! 2;/-> x✝¹ : ι;  a✝¹ : x✝¹ ∈ I;  x✝ : ι;  a✝ : x✝ ∈ I  ⊢ π * w x✝¹ * w x✝ * (G (s x✝¹ + u / 2) (c x✝¹) x * G (s x✝ + u / 2) (c x✝) x) = π * (w x✝¹ * G (s x✝¹ + u / 2) (c x✝¹) x * (w x✝ * G (s x✝ + u / 2) (c x✝) x)) -/ ring
  --> ⊢ ∑ i ∈ I, ∑ i_1 ∈ I, π * w i * w i_1 * G (s i + u / 2 + (s i_1 + u / 2)) (c i) (c i_1) = …
  · refine sum_congr rfl fun i _ => sum_congr rfl fun j _ => ?_;/-> i : ι;  x✝¹ : i ∈ I;  j : ι;  x✝ : j ∈ I  ⊢ π * w i * w j * G (s i + u / 2 + (s j + u / 2)) (c i) (c j) = w i * w j * (π * G (s i + s j + u) (c i) (c j)) -/ ring_nf
abbrev Cf := Fin 16 → Space
def vec (f : ℕ → ℝ) : Space := WithLp.toLp 2 fun k => f k
lemma va (f k) : vec f k=f k := rfl
lemma vn (f g) : ‖vec f-vec g‖^2=∑ k∈range 3,(f k-g k)^2 := by simp [ns,sum_range,vec]
lemma nuc : nuclei=(List.range 7).map fun j => (nz j,vec (nc j)) := by
  have this (f) : vec f=!₂[f 0,f 1,f 2] := by ext k;/-> k : Fin 3  ⊢ (vec f).ofLp k = !₂[f 0, f 1, f 2].ofLp k -/ fin_cases k <;> rfl
  simp [nuclei,List.range_succ,this,nz,nc,v3]
lemma pot (x : Cf) : particles.potential x=(∑ i,∑ j∈Iio i,1/‖x i-x j‖)-(∑ i,∑ j∈range 7,nz j*(1/‖x i-vec (nc j)‖))+en := by
  have c : (![-1,-1,-1,-1,-1,-1,-1,-1,-1,-1,-1,-1,-1,-1,-1,-1] : Fin 16 → ℝ)=fun _ => -1 := by ext i;/-> i : Fin (Nat.succ 15)  ⊢ ![-1, -1, -1, -1, -1, -1, -1, -1, -1, -1, -1, -1, -1, -1, -1, -1] i = -1 -/ fin_cases i <;> rfl
  --> c : ![-1, -1, -1, -1, -1, -1, -1, -1, -1, -1, -1, -1, -1, -1, -1, -1] = fun x => -1
  simp only [particles,moving,c,nuc]
  --> ⊢ ∑ x_1, (∑ x_2 < x_1, -1 * -1 / ‖x x_1 - x x_2‖ + (List.map (fun n => -1 * n.1 / ‖x x_1 - n.2‖) (List.map (fun j => (nz j, vec (nc j))) (List.range 7))).sum) + nuclearRepulsion (List.map (fun j => (nz j, vec (nc j))) (List.range 7)) = …
  rw [←sum_sub_distrib]
  --> ⊢ … = ∑ x_1, (∑ j < x_1, 1 / ‖x x_1 - x j‖ - ∑ j ∈ range 7, nz j * (1 / ‖x x_1 - vec (nc j)‖)) + en
  refine congrArg₂ _ (sum_congr rfl fun i _ => ?_) ?_
  --> i : Fin 16;  x✝ : i ∈ univ
  --> ⊢ ∑ x_1 < i, -1 * -1 / ‖x i - x x_1‖ + (List.map (fun n => -1 * n.1 / ‖x i - n.2‖) …).sum = ∑ j < i, 1 / ‖x i - x j‖ - ∑ j ∈ range 7, nz j * (1 / ‖x i - vec (nc j)‖)
  · simp [List.range_succ,sum_range_succ];ring
  --> ⊢ nuclearRepulsion (List.map (fun j => (nz j, vec (nc j))) (List.range 7)) = en
  · simp only [en,←vn,sqrt_sq (norm_nonneg _)]
    --> ⊢ … = ∑ x ∈ range 7, ∑ x_1 ∈ range 7, if x < x_1 then nz x * nz x_1 / ‖vec (nc x) - vec (nc x_1)‖ else 0
    simp [List.range_succ,sum_range_succ,nuclearRepulsion];ring
def ee (i : Fin 16) (k : Fin 3) : Cf := Pi.single i (EuclideanSpace.single k 1)
lemma kin (f) (x : Cf) : kinetic particles.mass f x=∑ i,∑ k,fderiv ℝ f x (ee i k)^2/2 := by
  have this (i) : particles.mass i=1 := by fin_cases i <;> rfl
  simp only [kinetic,this,mul_one,ee]
lemma lin {f : Cf → ℝ} {x v d} (h : DifferentiableAt ℝ f x) (k : HasDerivAt (fun t : ℝ => f (x+t•v)) d 0) : fderiv ℝ f x v=d := HasDerivAt.unique (h.hasFDerivAt.hasLineDerivAt v) k
lemma dq (x c : Space) (k) : HasDerivAt (fun t : ℝ => ‖x+t•EuclideanSpace.single k 1-c‖^2) (2*(x k-c k)) 0 := …  -- left out, as it's much like another proof
lemma cint {g : Cf → ℝ} (c : Continuous g) (h : HasCompactSupport g) : (∀ i a,Integrable fun x => 1/‖x i-a‖*g x) ∧ Integrable fun x => particles.potential x*g x := by
  have M := marg (n:=16) (fun _ => (Gm one_pos 0 0).1) fun _ => G0 _ _
  --> M : (∀ (i : Fin 16) (f : Space → ℝ) (a : ℝ), HI ℙ (fun x => G 1 0 x * f x) a → HI (Measure.pi fun x => ℙ) (fun x => (∏ l, G 1 0 (x l)) * f (x i)) a) ∧ ∀ (i j : Fin 16) (f : Space × Space → ℝ) (a : ℝ), i ≠ j → HI (ℙ.prod ℙ) (fun x => G 1 0 x.1 * G 1 0 x.2 * f x) a → HI (Measure.pi fun x => ℙ) (fun x => (∏ l, G 1 0 (x l)) * f (x i, x j)) a
  have p (x : Cf) : ∏ l,G 1 0 (x l)≠0 := (prod_pos fun _ _ => Gp one_pos _ _).ne'
  have C : Continuous fun x : Cf => g x*(∏ l,G 1 0 (x l))⁻¹ := c.mul (.inv₀ (by unfold G;fun_prop) p)
  obtain ⟨B,hB⟩ := C.bounded_above_of_compact_support h.mul_right
  --> B : ℝ;  hB : ∀ (x : Cf), ‖g x * (∏ l, G 1 0 (x l))⁻¹‖ ≤ B
  have A {f : Cf → ℝ} (H : Integrable fun x : Cf => (∏ l,G 1 0 (x l))*f x) : Integrable fun x => f x*g x :=
    by refine (H.bdd_mul C.aestronglyMeasurable (ae_of_all _ hB)).congr (ae_of_all _ fun x => ?_);have := p x;beta_reduce;/-> x : Cf;  this : ∏ l, G 1 0 (x l) ≠ 0  ⊢ g x * (∏ l, G 1 0 (x l))⁻¹ * ((∏ l, G 1 0 (x l)) * f x) = f x * g x -/ rw [mul_assoc,inv_mul_cancel_left₀ this,mul_comm]
  have a (i a) : Integrable fun x : Cf => 1/‖x i-a‖*g x := A (M.1 i _ _ (GC one_pos 0 a)).i
  refine ⟨a,?_⟩
  --> ⊢ Integrable (fun x => particles.potential x * g x) ℙ
  simp only [pot,add_mul,sub_mul,sum_mul,mul_assoc]
  --> ⊢ Integrable (fun x => ∑ x_1, ∑ i < x_1, 1 / ‖x x_1 - x i‖ * g x - ∑ x_1, ∑ x_2 ∈ range 7, nz x_2 * (1 / ‖x x_1 - vec (nc x_2)‖ * g x) + en * g x) ℙ
  exact ((integrable_finset_sum _ fun i _ => integrable_finset_sum _ fun j hj => A (M.2 i j _ _ (mem_Iio.1 hj).ne' (GCC one_pos one_pos 0 0)).i).sub (integrable_finset_sum _ fun i _ => integrable_finset_sum _ fun j _ => (a i _).const_mul _)).add ((c.integrable_of_hasCompactSupport h).const_mul _)
lemma cs2 {f : Cf → ℝ} (h : HasCompactSupport f) : HasCompactSupport fun x => f x^2 := h.comp_left (g:=fun x : ℝ => x^2) (by simp)
lemma eint {f : Cf → ℝ} (c : ContDiff ℝ (⊤:ℕ∞) f) (h : HasCompactSupport f) : HI volume (fun x => kinetic particles.mass f x+particles.potential x*f x^2) (particles.energy f) := by
  refine ⟨Integrable.fun_add ?_ (cint (c.continuous.pow 2) (cs2 h)).2,rfl⟩
  --> ⊢ Integrable (kinetic particles.mass f) ℙ
  rw [funext (kin f)]
  --> ⊢ Integrable (fun x => ∑ i, ∑ k, (fderiv ℝ f x) (ee i k) ^ 2 / 2) ℙ
  have := c.continuous_fderiv (by simp)
  --> this : Continuous (fderiv ℝ f)
  exact integrable_finset_sum _ fun i _ => integrable_finset_sum _ fun k _ => (Continuous.integrable_of_hasCompactSupport (by fun_prop) (cs2 (h.fderiv_apply ℝ _))).div_const _
def LB (E : ℝ) := ∀ f,particles.IsState f → E ≤ particles.energy f
def Sy (f : Cf → ℝ) := ∀ (σ : Equiv.Perm (Fin 16)) x,f (x∘σ)=f x
lemma var1 {E} (L : LB E) {f : Cf → ℝ} (c : ContDiff ℝ (⊤:ℕ∞) f) (h : HasCompactSupport f) (s : Sy f) (z : f 0≠0) : E*(∫ x,f x^2) ≤ particles.energy f := by
  have p : 0<∫ x,f x^2 := Continuous.integral_pos_of_hasCompactSupport_nonneg_nonzero (x:=0) (c.continuous.pow 2) (cs2 h) (fun x => sq_nonneg _) (pow_ne_zero _ z)
  obtain ⟨a,ha⟩ : ∃ a : ℝ,a^2=(∫ x,f x^2)⁻¹ := ⟨_,sq_sqrt (by positivity)⟩
  have := L (fun x => a*f x) ⟨contDiff_const.mul c,h.mul_left,by
    --> ⊢ particles.Allowed fun x => a * f x
    intro i j _ _ x
    --> i j : Fin 16;  a✝¹ : i ≠ j
    --> a✝ : ![0, 0, 0, 0, 0, 0, 0, 0, 0, 0, 0, 0, 0, 0, 0, 0] i = ![0, 0, 0, 0, 0, 0, 0, 0, 0, 0, 0, 0, 0, 0, 0, 0] j
    --> x : Fin 16 → Space
    --> ⊢ (fun x => a * f x) (x ∘ ⇑(Equiv.swap i j)) = if ![0, 0, 0, 0, 0, 0, 0, 0, 0, 0, 0, 0, 0, 0, 0, 0] i ∈ [0] then (fun x => a * f x) x else -(fun x => a * f x) x
    rw [if_pos (by clear * -;revert i;decide)];simp only [s _ x],by simp only [mul_pow,integral_const_mul,ha,inv_mul_cancel₀ p.ne']⟩
  --> this : E ≤ particles.energy fun x => a * f x
  rw [←le_div_iff₀ p,div_eq_inv_mul,←ha]
  --> ⊢ E ≤ a ^ 2 * particles.energy f
  refine this.trans_eq ?_
  --> ⊢ (particles.energy fun x => a * f x) = a ^ 2 * particles.energy f
  unfold Particles.energy
  --> ⊢ ∫ (x : Fin 16 → Space), kinetic particles.mass (fun x => a * f x) x + particles.potential x * (fun x => a * f x) x ^ 2 = a ^ 2 * ∫ (x : Fin 16 → Space), kinetic particles.mass f x + particles.potential x * f x ^ 2
  rw [←integral_const_mul];congr 1;ext x
  --> x : Fin 16 → Space  ⊢ … = a ^ 2 * (kinetic particles.mass f x + particles.potential x * f x ^ 2)
  simp only [kin,fderiv_const_mul (c.differentiable (by simp) x),ContinuousLinearMap.smul_apply,smul_eq_mul,mul_pow,mul_div_assoc,←mul_sum];/-> ⊢ a ^ 2 * ∑ i, ∑ i_1, (fderiv ℝ f x) (ee i i_1) ^ 2 / 2 + particles.potential x * (a ^ 2 * f x ^ 2) = a ^ 2 * (∑ i, ∑ k, (fderiv ℝ f x) (ee i k) ^ 2 / 2 + particles.potential x * f x ^ 2) -/ ring
lemma var2 {E e n} (L : LB E) {f T : Cf → ℝ} (c : ContDiff ℝ (⊤:ℕ∞) f) (s : Sy f) (z : f 0≠0) (N : HI volume (fun x => f x^2) n) {v} (V : HI volume (fun x => particles.potential x*f x^2) v) (hT : HI volume T e) (le : ∀ x,kinetic particles.mass f x ≤ T x) : E*n ≤ e+v := by
  let b : ContDiffBump (0:Space) := ⟨1,2,one_pos,one_lt_two⟩
  obtain ⟨χ,cc,ch,sy,c0⟩ : ∃ χ : Cf → ℝ,ContDiff ℝ (⊤:ℕ∞) χ ∧ HasCompactSupport χ ∧ Sy χ ∧ χ 0=1 := by
    refine ⟨fun x => ∏ i,b (x i),contDiff_prod fun i _ => b.contDiff.comp (by fun_prop),?_,fun σ x => Equiv.prod_comp σ fun i => b (x i),prod_eq_one fun i _ => b.one_of_mem_closedBall (by simp [b])⟩
    --> ⊢ HasCompactSupport fun x => ∏ i, ↑b (x i)
    refine .intro (isCompact_univ_pi fun _ => b.hasCompactSupport) fun x hx => ?_
    --> x : Cf;  hx : x ∉ Set.univ.pi fun x => tsupport ↑b  ⊢ ∏ i, ↑b (x i) = 0
    contrapose! hx
    --> hx : ∏ i, ↑b (x i) ≠ 0  ⊢ x ∈ Set.univ.pi fun x => tsupport ↑b
    exact fun i _ => subset_tsupport _ (prod_ne_zero_iff.1 hx i (mem_univ _))
  have c1 := cc.continuous
  --> c1 : Continuous χ
  have c2 := cc.continuous_fderiv (by simp)
  --> c2 : Continuous (fderiv ℝ χ)
  have f1 := c.continuous
  --> f1 : Continuous f
  have f2 := c.continuous_fderiv (by simp)
  --> f2 : Continuous (fderiv ℝ f)
  have D {g u : Cf → ℝ} (gc : Continuous g) (gh : HasCompactSupport g) (I : Integrable u) : ∃ F : ℝ → ℝ,Continuous F ∧ F 0=g 0*(∫ x,u x) ∧ ∀ t,HI volume (fun x => g (t•x)*u x) (F t) := by
    obtain ⟨B,hB⟩ := gc.bounded_above_of_compact_support gh
    --> B : ℝ;  hB : ∀ (x : Cf), ‖g x‖ ≤ B
    have i (t : ℝ) : Integrable fun x => g (t•x)*u x := I.bdd_mul (Continuous.aestronglyMeasurable (by fun_prop)) (ae_of_all _ fun _ => hB _)
    exact ⟨fun t => ∫ x,g (t•x)*u x,continuous_of_dominated (fun t => (i t).1) (fun t => ae_of_all _ fun x => by rw [norm_mul];gcongr;exact hB _) (I.norm.const_mul B) (ae_of_all _ fun x => by fun_prop),by simp [integral_const_mul],fun t => ⟨i t,rfl⟩⟩
  have cq : Continuous fun x => χ x^2 := by fun_prop
  obtain ⟨A,Ac,A0,hA⟩ := D cq (cs2 ch) N.i
  --> A : ℝ → ℝ;  Ac : Continuous A;  A0 : A 0 = χ 0 ^ 2 * ∫ (x : Cf), f x ^ 2
  --> hA : ∀ (t : ℝ), HI ℙ (fun x => χ (t • x) ^ 2 * f x ^ 2) (A t)
  obtain ⟨B,Bc,B0,hB⟩ := D cq (cs2 ch) V.i
  --> B : ℝ → ℝ;  Bc : Continuous B;  B0 : B 0 = χ 0 ^ 2 * ∫ (x : Cf), particles.potential x * f x ^ 2
  --> hB : ∀ (t : ℝ), HI ℙ (fun x => χ (t • x) ^ 2 * (particles.potential x * f x ^ 2)) (B t)
  obtain ⟨C,Cc,C0,hC⟩ := D cq (cs2 ch) hT.i
  --> C : ℝ → ℝ;  Cc : Continuous C;  C0 : C 0 = χ 0 ^ 2 * ∫ (x : Cf), T x
  --> hC : ∀ (t : ℝ), HI ℙ (fun x => χ (t • x) ^ 2 * T x) (C t)
  obtain ⟨F,Fc,-,hF⟩ := D (g:=fun x => ∑ i,∑ k,fderiv ℝ χ x (ee i k)^2/2) (by fun_prop) ((ch.fderiv ℝ).comp_left (g:=fun l : Cf →L[ℝ] ℝ => ∑ i,∑ k,l (ee i k)^2/2) (by simp)) N.i
  --> F : ℝ → ℝ;  Fc : Continuous F
  --> hF : ∀ (t : ℝ), HI ℙ (fun x => (∑ i, ∑ k, (fderiv ℝ χ (t • x)) (ee i k) ^ 2 / 2) * f x ^ 2) (F t)
  have key (t : ℝ) (ht : 0<t) : E*A t ≤ (1+t)*C t+(t+t^2)*F t+B t := by
    have q : ContDiff ℝ (⊤:ℕ∞) fun x => χ (t•x)*f x := by fun_prop
    have r : HasCompactSupport fun x => χ (t•x)*f x := (ch.comp_smul ht.ne').mul_right
    have := var1 L q r (fun σ x => congrArg₂ (·*·) (sy σ (t•x)) (s σ x)) (by simpa [c0])
    --> this : E * ∫ (x : Cf), (χ (t • x) * f x) ^ 2 ≤ particles.energy fun x => χ (t • x) * f x
    simp only [mul_pow,(hA t).e] at this
    --> this : E * A t ≤ particles.energy fun x => χ (t • x) * f x
    refine this.trans ((eint q r).le ((((hC t).mul _).add ((hF t).mul _)).add (hB t)) (ae_of_all _ fun x => add_le_add ?_ (le_of_eq (by ring))))
    --> x : Fin 16 → Space
    --> ⊢ kinetic particles.mass (fun x => χ (t • x) * f x) x ≤ (1 + t) * (χ (t • x) ^ 2 * T x) + (t + t ^ 2) * ((∑ i, ∑ k, (fderiv ℝ χ (t • x)) (ee i k) ^ 2 / 2) * f x ^ 2)
    grw [←le x]
    --> ⊢ … ≤ (1 + t) * (χ (t • x) ^ 2 * kinetic particles.mass f x) + …
    simp only [kin,sum_mul,mul_sum,←sum_add_distrib]
    --> ⊢ ∑ i, ∑ k, (fderiv ℝ (fun x => χ (t • x) * f x) x) (ee i k) ^ 2 / 2 ≤ ∑ x_1, ∑ x_2, ((1 + t) * (χ (t • x) ^ 2 * ((fderiv ℝ f x) (ee x_1 x_2) ^ 2 / 2)) + (t + t ^ 2) * ((fderiv ℝ χ (t • x)) (ee x_1 x_2) ^ 2 / 2 * f x ^ 2))
    refine sum_le_sum fun i _ => sum_le_sum fun k _ => ?_
    --> i : Fin 16;  x✝¹ : i ∈ univ;  k : Fin 3;  x✝ : k ∈ univ
    --> ⊢ … ≤ (1 + t) * (χ (t • x) ^ 2 * ((fderiv ℝ f x) (ee i k) ^ 2 / 2)) + (t + t ^ 2) * ((fderiv ℝ χ (t • x)) (ee i k) ^ 2 / 2 * f x ^ 2)
    have d : HasFDerivAt (fun x => χ (t•x)*f x) _ x := ((cc.differentiable (by simp) (t•x)).hasFDerivAt.comp x ((hasFDerivAt_id (𝕜:=ℝ) x).const_smul t)).mul (c.differentiable (by simp) x).hasFDerivAt
    --> d : HasFDerivAt (fun x => χ (t • x) * f x) ((χ ∘ HSMul.hSMul t) x • fderiv ℝ f x + f x • fderiv ℝ χ (t • x) ∘SL (t • ContinuousLinearMap.id ℝ (Fin 16 → Space))) x
    rw [d.fderiv];simp
    --> ⊢ (χ (t • x) * (fderiv ℝ f x) (ee i k) + f x * (t * (fderiv ℝ χ (t • x)) (ee i k))) ^ 2 / 2 ≤ …
    linarith [mul_nonneg ht.le (sq_nonneg (χ (t•x)*fderiv ℝ f x (ee i k)-f x*fderiv ℝ χ (t•x) (ee i k)))]
  have := le_on_closure (s:=Set.Ioi (0:ℝ)) key (by fun_prop) (by fun_prop) (x:=0) (by simp)
  --> this : E * A 0 ≤ (1 + 0) * C 0 + (0 + 0 ^ 2) * F 0 + B 0
  simpa [A0,B0,C0,c0,N.e,V.e,hT.e] using this
lemma tri (f : Fin 16 → Fin 16 → ℝ) (h : ∀ i j,f i j=f j i) : ∑ i,∑ j,f i j=2*(∑ i,∑ j∈Iio i,f i j)+∑ i,f i i := …  -- left out, as it's much like another proof
lemma psy : Sy particles.potential := by
  intro σ x
  --> σ : Equiv.Perm (Fin 16);  x : Fin 16 → Space  ⊢ particles.potential (x ∘ ⇑σ) = particles.potential x
  have this (x : Cf) : ∑ i,∑ j∈Iio i,1/‖x i-x j‖=(∑ i,∑ j,1/‖x i-x j‖)/2 := by
    rw [tri _ fun i j => by rw [norm_sub_rev]];/-> ⊢ ∑ i, ∑ j < i, 1 / ‖x i - x j‖ = (2 * ∑ i, ∑ j < i, 1 / ‖x i - x j‖ + ∑ i, 1 / ‖x i - x i‖) / 2 -/ simp
  rw [pot,pot,this,this]
  --> ⊢ (∑ i, ∑ j, 1 / ‖(x ∘ ⇑σ) i - (x ∘ ⇑σ) j‖) / 2 - ∑ i, ∑ j ∈ range 7, nz j * (1 / ‖(x ∘ ⇑σ) i - vec (nc j)‖) + en = (∑ i, ∑ j, 1 / ‖x i - x j‖) / 2 - ∑ i, ∑ j ∈ range 7, nz j * (1 / ‖x i - vec (nc j)‖) + en
  congr 2
  --> ⊢ (∑ i, ∑ j, 1 / ‖(x ∘ ⇑σ) i - (x ∘ ⇑σ) j‖) / 2 = (∑ i, ∑ j, 1 / ‖x i - x j‖) / 2
  · congr 1;/-> ⊢ ∑ i, ∑ j, 1 / ‖(x ∘ ⇑σ) i - (x ∘ ⇑σ) j‖ = ∑ i, ∑ j, 1 / ‖x i - x j‖ -/ exact Fintype.sum_equiv σ _ _ fun i => Fintype.sum_equiv σ _ _ fun j => rfl
  --> ⊢ ∑ i, ∑ j ∈ range 7, nz j * (1 / ‖(x ∘ ⇑σ) i - vec (nc j)‖) = ∑ i, ∑ j ∈ range 7, nz j * (1 / ‖x i - vec (nc j)‖)
  · exact Fintype.sum_equiv σ _ _ fun i => rfl
lemma var3 {ι : Type} [Fintype ι] [Nonempty ι] {E e v} (L : LB E) (f : ι → Cf → ℝ) (c : ∀ a,ContDiff ℝ (⊤:ℕ∞) (f a)) (p : ∀ a x,0<f a x) (s : Sy fun x => ∑ a,f a x^2) (N : ∀ a,HI volume (fun x => f a x^2) 1) (V : ∀ a,HI volume (fun x => particles.potential x*f a x^2) v) (T : ∀ a,HI volume (kinetic particles.mass (f a)) e) : E ≤ e+v := by
  have P x : 0<∑ a,f a x^2 := sum_pos (fun a _ => pow_pos (p a x) 2) univ_nonempty
  have S x := sq_sqrt (P x).le
  --> S : ∀ (x : Cf), √(∑ a, f a x ^ 2) ^ 2 = ∑ a, f a x ^ 2
  have := var2 L (f:=fun x => √(∑ a,f a x^2)) (.sqrt (.sum fun a _ => (c a).pow 2) fun x => (P x).ne') (fun σ x => congrArg Real.sqrt (s σ x)) (sqrt_pos.2 (P 0)).ne' ((HI.sum univ fun a _ => N a).c (fun x => (S x).symm) rfl) ((HI.sum univ fun a _ => V a).c (fun x => by rw [S,mul_sum]) rfl) (HI.sum univ fun a _ => T a) (fun x => by
    --> x : Fin 16 → Space
    --> ⊢ kinetic particles.mass (fun x => √(∑ a, f a x ^ 2)) x ≤ ∑ i, kinetic particles.mass (f i) x
    simp only [kin]
    --> ⊢ ∑ i, ∑ k, (fderiv ℝ (fun x => √(∑ a, f a x ^ 2)) x) (ee i k) ^ 2 / 2 ≤ ∑ x_1, ∑ i, ∑ k, (fderiv ℝ (f x_1) x) (ee i k) ^ 2 / 2
    rw [sum_comm (s:=(univ : Finset ι))];refine sum_le_sum fun i _ => ?_
    --> i : Fin 16;  x✝ : i ∈ univ  ⊢ … ≤ ∑ x_1, …
    rw [sum_comm];refine sum_le_sum fun k _ => ?_
    --> k : Fin 3;  x✝ : k ∈ univ
    --> ⊢ (fderiv ℝ (fun x => √(∑ a, f a x ^ 2)) x) (ee i k) ^ 2 / 2 ≤ ∑ x_1, (fderiv ℝ (f x_1) x) (ee i k) ^ 2 / 2
    have d := ((HasFDerivAt.fun_sum (u:=univ) fun a _ => ((c a).differentiable (by simp) x).hasFDerivAt.pow 2).sqrt (P x).ne').fderiv
    --> d : fderiv ℝ (fun y => √(∑ i, f i y ^ 2)) x = (1 / (2 * √(∑ i, f i x ^ 2))) • ∑ i, (2 • f i x ^ (2 - 1)) • fderiv ℝ (f i) x
    have : fderiv ℝ (fun x => √(∑ a,f a x^2)) x (ee i k)=(∑ a,f a x*fderiv ℝ (f a) x (ee i k))/√(∑ a,f a x^2) := by
      rw [d];simp [mul_assoc,←mul_sum];/-> ⊢ (√(∑ i, f i x ^ 2))⁻¹ * ∑ i_1, f i_1 x * (fderiv ℝ (f i_1) x) (ee i k) = … -/ ring
    rw [this,←sum_div,div_pow,S];gcongr
    --> ⊢ (∑ a, f a x * (fderiv ℝ (f a) x) (ee i k)) ^ 2 / ∑ a, f a x ^ 2 ≤ ∑ i_1, (fderiv ℝ (f i_1) x) (ee i k) ^ 2
    rw [div_le_iff₀' (P x)];/-> ⊢ (∑ a, f a x * (fderiv ℝ (f a) x) (ee i k)) ^ 2 ≤ (∑ a, f a x ^ 2) * ∑ i_1, (fderiv ℝ (f i_1) x) (ee i k) ^ 2 -/ exact sum_mul_sq_le_sq_mul_sq _ _ _)
  --> this : E * ∑ i, 1 ≤ ∑ i, e + ∑ i, v
  simp only [sum_const,nsmul_eq_mul,card_univ] at this
  --> this : E * (↑(Fintype.card ι) * 1) ≤ ↑(Fintype.card ι) * e + ↑(Fintype.card ι) * v
  have q : (0:ℝ)<Fintype.card ι := by exact_mod_cast Fintype.card_pos
  nlinarith
def cw (i p : ℕ) := ow i p/√(nm i)
def ph (i : ℕ) (x : Space) := ∑ p∈range no,cw i p*G (os p) (vec (oc p)) x
def dp (i : ℕ) (k : Fin 3) (x : Space) := ∑ p∈range no,cw i p*G (os p) (vec (oc p)) x*(-2*(x k-oc p k)/os p)
lemma upperB (F : Facts) {E} (L : LB E) : E ≤ (∑ i∈range 16,∑ k∈range 3,ek i k/2)+((∑ p∈range no,∑ q∈range no,eri p q)-(∑ i∈range 16,∑ j∈range 7,nz j*ea i j)+en) := by
  obtain ⟨n0,s0,w0⟩ := F.1
  --> n0 : 0 < no;  s0 : ∀ p < no, 0 < os p;  w0 : ∀ i < 16, 0 < nm i ∧ ∀ p < no, 0 < ow i p
  have sp {p} (h : p∈range no) := s0 p (mem_range.1 h)
  --> sp : ∀ {p : ℕ}, p ∈ range no → 0 < os p
  have pp {p q} (h : p∈range no) (k : q∈range no) : 0<ps p q := by have := sp h;have := sp k;unfold ps;/-> this✝ : 0 < os p;  this : 0 < os q  ⊢ 0 < os p * os q / (os p + os q) -/ positivity
  have pos (i : Fin 16) x : 0<ph i x := sum_pos (fun p h => mul_pos (div_pos ((w0 i i.2).2 p (mem_range.1 h)) (sqrt_pos.2 (w0 i i.2).1)) (Gp (sp h) _ _)) ⟨0,mem_range.2 n0⟩
  have gg (i x) {p q} (h : p∈range no) (k : q∈range no) : cw i p*G (os p) (vec (oc p)) x*(cw i q*G (os q) (vec (oc q)) x)=dm i p q*G (ps p q) (vec (pc p q)) x := by
    have a : mid (os p) (os q) (vec (oc p)) (vec (oc q))=vec (pc p q) := by ext k;simp [mid,va,pc];/-> k : Fin 3  ⊢ (os p + os q)⁻¹ * (os q * oc p ↑k) + (os p + os q)⁻¹ * (os p * oc q ↑k) = (os q * oc p ↑k + os p * oc q ↑k) / (os p + os q) -/ ring
    have b : G (os p+os q) (vec (oc p)) (vec (oc q))=ov p q := by rw [G,vn,ov]
    rw [mul_mul_mul_comm,GG (sp h) (sp k),a,b,←mul_assoc];/-> ⊢ cw i p * cw i q * ov p q * G (os p * os q / (os p + os q)) (vec (pc p q)) x = … -/ rfl
  have rho (i x) : ph i x^2=∑ p∈range no,∑ q∈range no,dm i p q*G (ps p q) (vec (pc p q)) x := by
    rw [sq,ph,sum_mul_sum];/-> ⊢ ∑ i_1 ∈ range no, ∑ j ∈ range no, cw i i_1 * G (os i_1) (vec (oc i_1)) x * (cw i j * G (os j) (vec (oc j)) x) = … -/ exact sum_congr rfl fun p h => sum_congr rfl fun q k => gg i x h k
  have N (i : Fin 16) : HI volume (fun x => ph i x^2) 1 := by
    refine (HI.sum _ fun p h => HI.sum _ fun q k => (Gm (pp h k) (vec (pc p q)) 0).1.mul (dm i p q)).c (fun x => (rho i x).symm) ?_
    --> ⊢ ∑ i_1 ∈ range no, ∑ i_2 ∈ range no, dm (↑i) i_1 i_2 * 1 = 1
    have := (w0 i i.2).1
    --> this : 0 < nm ↑i
    simp only [dm,mul_one,div_mul_div_comm,mul_self_sqrt this.le]
    --> ⊢ ∑ x ∈ range no, ∑ x_1 ∈ range no, ow (↑i) x * ow (↑i) x_1 / nm ↑i * ov x x_1 = 1
    simp only [div_mul_eq_mul_div,←sum_div];/-> ⊢ (∑ i_1 ∈ range no, ∑ i_2 ∈ range no, ow (↑i) i_1 * ow (↑i) i_2 * ov i_1 i_2) / nm ↑i = 1 -/ exact div_self this.ne'
  have A (i j) : HI volume (fun x => ph i x^2*(1/‖x-vec (nc j)‖)) (ea i j) :=
    (HI.sum _ fun p h => HI.sum _ fun q k => (GC (pp h k) (vec (pc p q)) (vec (nc j))).mul (dm i p q)).c (fun x => by simp only [rho,sum_mul,mul_assoc]) (by simp only [K,vn,ea])
  have B (i j) := (HI.sum _ fun p h => HI.sum _ fun q k => (HI.sum _ fun a ha => HI.sum _ fun b hb => (GCC (pp h k) (pp ha hb) (vec (pc p q)) (vec (pc a b))).mul (dm j a b)).mul (dm i p q)).c (g:=fun x => ph i x.1^2*ph j x.2^2*(1/‖x.1-x.2‖)) (fun x => by
    --> i j : ℕ;  x : Space × Space
    --> ⊢ ∑ i_1 ∈ range no, ∑ i_2 ∈ range no, dm i i_1 i_2 * ∑ i ∈ range no, ∑ i_3 ∈ range no, dm j i i_3 * (G (ps i_1 i_2) (vec (pc i_1 i_2)) x.1 * G (ps i i_3) (vec (pc i i_3)) x.2 * (1 / ‖x.1 - x.2‖)) = ph i x.1 ^ 2 * ph j x.2 ^ 2 * (1 / ‖x.1 - x.2‖)
    rw [rho i];simp only [sum_mul];simp only [rho,mul_sum,sum_mul]
    --> ⊢ ∑ x_1 ∈ range no, ∑ x_2 ∈ range no, ∑ x_3 ∈ range no, ∑ i_1 ∈ range no, dm i x_1 x_2 * (dm j x_3 i_1 * (G (ps x_1 x_2) (vec (pc x_1 x_2)) x.1 * G (ps x_3 i_1) (vec (pc x_3 i_1)) x.2 * (1 / ‖x.1 - x.2‖))) = ∑ x_1 ∈ range no, ∑ x_2 ∈ range no, ∑ x_3 ∈ range no, ∑ i_1 ∈ range no, dm i x_1 x_2 * G (ps x_1 x_2) (vec (pc x_1 x_2)) x.1 * (dm j x_3 i_1 * G (ps x_3 i_1) (vec (pc x_3 i_1)) x.2) * (1 / ‖x.1 - x.2‖)
    iterate 4 refine sum_congr rfl fun _ _ => ?_
    --> x✝⁶ : x✝⁷ ∈ range no;  x✝⁴ : x✝⁵ ∈ range no;  x✝² : x✝³ ∈ range no;  x✝ : x✝¹ ∈ range no
    --> ⊢ dm i x✝⁷ x✝⁵ * (dm j x✝³ x✝¹ * (G (ps x✝⁷ x✝⁵) (vec (pc x✝⁷ x✝⁵)) x.1 * G (ps x✝³ x✝¹) (vec (pc x✝³ x✝¹)) x.2 * (1 / ‖x.1 - x.2‖))) = dm i x✝⁷ x✝⁵ * G (ps x✝⁷ x✝⁵) (vec (pc x✝⁷ x✝⁵)) x.1 * (dm j x✝³ x✝¹ * G (ps x✝³ x✝¹) (vec (pc x✝³ x✝¹)) x.2) * (1 / ‖x.1 - x.2‖)
    ring) rfl
  --> B : ∀ (i j : ℕ), HI (ℙ.prod ℙ) (fun x => ph i x.1 ^ 2 * ph j x.2 ^ 2 * (1 / ‖x.1 - x.2‖)) (∑ i_1 ∈ range no, ∑ i_2 ∈ range no, dm i i_1 i_2 * ∑ i ∈ range no, ∑ i_3 ∈ range no, dm j i i_3 * K (ps i_1 i_2 + ps i i_3) (vec (pc i_1 i_2)) (vec (pc i i_3)))
  have T (i : Fin 16) (k : Fin 3) : HI volume (fun x => ph i x^2*(dp i k x/ph i x)^2) (ek i k) := by
    refine (HI.sum _ fun p h => HI.sum _ fun q l => ((Gm (pp h l) (vec (pc p q)) k).2 (oc p k) (oc q k)).mul (dm i p q*(4/(os p*os q)))).c (fun x => ?_) rfl
    --> x : Space
    --> ⊢ ∑ i_1 ∈ range no, ∑ i_2 ∈ range no, dm (↑i) i_1 i_2 * (4 / (os i_1 * os i_2)) * (G (ps i_1 i_2) (vec (pc i_1 i_2)) x * ((x.ofLp k - oc i_1 ↑k) * (x.ofLp k - oc i_2 ↑k))) = …
    rw [←mul_pow,mul_div_cancel₀ _ (pos i x).ne',sq,dp,sum_mul_sum]
    --> ⊢ … = ∑ i_1 ∈ range no, ∑ j ∈ range no, cw (↑i) i_1 * G (os i_1) (vec (oc i_1)) x * (-2 * (x.ofLp k - oc i_1 ↑k) / os i_1) * (cw (↑i) j * G (os j) (vec (oc j)) x * (-2 * (x.ofLp k - oc j ↑k) / os j))
    refine sum_congr rfl fun p h => sum_congr rfl fun q l => ?_
    --> p : ℕ;  h : p ∈ range no;  q : ℕ;  l : q ∈ range no
    --> ⊢ dm (↑i) p q * (4 / (os p * os q)) * (G (ps p q) (vec (pc p q)) x * ((x.ofLp k - oc p ↑k) * (x.ofLp k - oc q ↑k))) = cw (↑i) p * G (os p) (vec (oc p)) x * (-2 * (x.ofLp k - oc p ↑k) / os p) * (cw (↑i) q * G (os q) (vec (oc q)) x * (-2 * (x.ofLp k - oc q ↑k) / os q))
    linear_combination -(4/(os p*os q)*(x k-oc p k)*(x k-oc q k))*gg i x h l
  have M := marg N fun _ _ => sq_nonneg _
  --> M : (∀ (i : Fin 16) (f : Space → ℝ) (a : ℝ), HI ℙ (fun x => ph (↑i) x ^ 2 * f x) a → HI (Measure.pi fun x => ℙ) (fun x => (∏ l, ph (↑l) (x l) ^ 2) * f (x i)) a) ∧ ∀ (i j : Fin 16) (f : Space × Space → ℝ) (a : ℝ), i ≠ j → HI (ℙ.prod ℙ) (fun x => ph (↑i) x.1 ^ 2 * ph (↑j) x.2 ^ 2 * f x) a → HI (Measure.pi fun x => ℙ) (fun x => (∏ l, ph (↑l) (x l) ^ 2) * f (x i, x j)) a
  have N' := M.1 0 (fun _ => 1) 1 ((N 0).c (by simp) rfl)
  --> N' : HI (Measure.pi fun x => ℙ) (fun x => (∏ l, ph (↑l) (x l) ^ 2) * 1) 1
  have V := ((HI.sum univ fun (i : Fin 16) _ => HI.sum (Iio i) fun j h => M.2 i j _ _ (mem_Iio.1 h).ne' (B i j)).sub (HI.sum univ fun (i : Fin 16) _ => HI.sum (range 7) fun j _ => (M.1 i _ _ (A i j)).mul (nz j))).add (N'.mul en)
  have mp (σ : Equiv.Perm (Fin 16)) : MeasurePreserving (fun x : Cf => x∘σ) volume (Measure.pi fun _ => volume) := (measurePreserving_piCongrLeft (fun _ : Fin 16 => (volume : Measure Space)) σ).symm
  --> mp : ∀ (σ : Equiv.Perm (Fin 16)), MeasurePreserving (fun x => x ∘ ⇑σ) ℙ (Measure.pi fun x => ℙ)
  have sm (σ : Equiv.Perm (Fin 16)) : ContDiff ℝ (⊤:ℕ∞) fun x : Cf => ∏ i : Fin 16,ph i (x (σ i)) :=
    contDiff_prod fun i _ => .sum fun p _ => contDiff_const.mul (((ContDiff.norm_sq ℝ (by fun_prop)).neg.div_const _).exp.div_const _)
  refine var3 L _ sm (fun σ x => prod_pos fun i _ => pos i _) (fun σ x => ?_) (fun σ => (N'.map (mp σ)).c (fun x => by simp only [prod_pow,mul_one,Function.comp]) rfl) (fun σ => (V.map (mp σ)).c (fun x => ?_) ?_) fun σ => ?_
  --> σ : Equiv.Perm (Fin 16);  x : Fin 16 → Space
  --> ⊢ (fun x => ∑ a, (∏ i, ph (↑i) (x (a i))) ^ 2) (x ∘ ⇑σ) = (fun x => ∑ a, (∏ i, ph (↑i) (x (a i))) ^ 2) x
  · beta_reduce
    --> ⊢ ∑ a, (∏ i, ph (↑i) ((x ∘ ⇑σ) (a i))) ^ 2 = ∑ a, (∏ i, ph (↑i) (x (a i))) ^ 2
    exact Fintype.sum_equiv (Equiv.mulLeft σ) _ _ fun _ => rfl
  --> σ : Equiv.Perm (Fin 16);  x : Cf
  --> ⊢ ∑ i, ∑ i_1 < i, (∏ l, ph (↑l) ((x ∘ ⇑σ) l) ^ 2) * (1 / ‖((x ∘ ⇑σ) i, (x ∘ ⇑σ) i_1).1 - ((x ∘ ⇑σ) i, (x ∘ ⇑σ) i_1).2‖) - ∑ i, ∑ i_1 ∈ range 7, nz i_1 * ((∏ l, ph (↑l) ((x ∘ ⇑σ) l) ^ 2) * (1 / ‖(x ∘ ⇑σ) i - vec (nc i_1)‖)) + en * ((∏ l, ph (↑l) ((x ∘ ⇑σ) l) ^ 2) * 1) = particles.potential x * (∏ i, ph (↑i) (x (σ i))) ^ 2
  · rw [←psy σ x,pot]
    --> ⊢ … = (∑ i, ∑ j < i, 1 / ‖(x ∘ ⇑σ) i - (x ∘ ⇑σ) j‖ - ∑ i, ∑ j ∈ range 7, nz j * (1 / ‖(x ∘ ⇑σ) i - vec (nc j)‖) + en) * (∏ i, ph (↑i) (x (σ i))) ^ 2
    simp only [prod_pow,Function.comp,mul_left_comm (nz _) (_^2),←mul_sum];/-> ⊢ (∏ x_1, ph (↑x_1) (x (σ x_1))) ^ 2 * ∑ i, ∑ i_1 < i, 1 / ‖x (σ i) - x (σ i_1)‖ - (∏ x_1, ph (↑x_1) (x (σ x_1))) ^ 2 * ∑ i, ∑ i_1 ∈ range 7, nz i_1 * (1 / ‖x (σ i) - vec (nc i_1)‖) + en * ((∏ x_1, ph (↑x_1) (x (σ x_1))) ^ 2 * 1) = (∑ x_1, ∑ x_2 < x_1, 1 / ‖x (σ x_1) - x (σ x_2)‖ - ∑ x_1, ∑ x_2 ∈ range 7, nz x_2 * (1 / ‖x (σ x_1) - vec (nc x_2)‖) + en) * (∏ x_1, ph (↑x_1) (x (σ x_1))) ^ 2 -/ ring
  --> σ : Equiv.Perm (Fin 16)
  --> ⊢ ∑ i, ∑ i_1 < i, ∑ i_2 ∈ range no, ∑ i_3 ∈ range no, dm (↑i) i_2 i_3 * ∑ i ∈ range no, ∑ i_4 ∈ range no, dm (↑i_1) i i_4 * K (ps i_2 i_3 + ps i i_4) (vec (pc i_2 i_3)) (vec (pc i i_4)) - ∑ i, ∑ i_1 ∈ range 7, nz i_1 * ea (↑i) i_1 + en * 1 = … + en
  · rw [mul_one,sum_range (n:=16)]
    --> ⊢ … + en = … - ∑ i, ∑ j ∈ range 7, nz j * ea (↑i) j + en
    refine congrArg (·-_+en) ?_
    --> ⊢ ∑ i, ∑ i_1 < i, ∑ i_2 ∈ range no, ∑ i_3 ∈ range no, dm (↑i) i_2 i_3 * ∑ i ∈ range no, ∑ i_4 ∈ range no, dm (↑i_1) i i_4 * K (ps i_2 i_3 + ps i i_4) (vec (pc i_2 i_3)) (vec (pc i i_4)) = ∑ p ∈ range no, ∑ q ∈ range no, eri p q
    simp only [eri,K,vn]
    --> ⊢ ∑ x, ∑ x_1 < x, ∑ x_2 ∈ range no, ∑ x_3 ∈ range no, dm (↑x) x_2 x_3 * ∑ x ∈ range no, ∑ x_4 ∈ range no, dm (↑x_1) x x_4 * kk (ps x_2 x_3 + ps x x_4) (∑ k ∈ range 3, (pc x_2 x_3 k - pc x x_4 k) ^ 2) = ∑ x ∈ range no, ∑ q ∈ range no, ∑ x_1 ∈ range 16, ∑ x_2 ∈ range x_1, dm x_1 x q * ∑ x_3 ∈ range no, ∑ x_4 ∈ range no, dm x_2 x_3 x_4 * kk (ps x q + ps x_3 x_4) (∑ k ∈ range 3, (pc x q k - pc x_3 x_4 k) ^ 2)
    simp only [sum_comm (s:=range no) (t:=range 16)]
    --> ⊢ … = ∑ y ∈ range 16, ∑ x ∈ range no, ∑ x_1 ∈ range no, ∑ x_2 ∈ range y, dm y x x_1 * ∑ x_3 ∈ range no, ∑ x_4 ∈ range no, dm x_2 x_3 x_4 * kk (ps x x_1 + ps x_3 x_4) (∑ k ∈ range 3, (pc x x_1 k - pc x_3 x_4 k) ^ 2)
    rw [sum_range (n:=16)];refine sum_congr rfl fun i _ => ?_
    --> i : Fin 16;  x✝ : i ∈ univ
    --> ⊢ ∑ x < i, ∑ x_1 ∈ range no, ∑ x_2 ∈ range no, dm (↑i) x_1 x_2 * ∑ x_3 ∈ range no, ∑ x_4 ∈ range no, dm (↑x) x_3 x_4 * kk (ps x_1 x_2 + ps x_3 x_4) (∑ k ∈ range 3, (pc x_1 x_2 k - pc x_3 x_4 k) ^ 2) = ∑ x ∈ range no, ∑ x_1 ∈ range no, ∑ x_2 ∈ range ↑i, dm (↑i) x x_1 * …
    simp only [sum_comm (s:=range no) (t:=range i.1)]
    --> ⊢ … = ∑ y ∈ range ↑i, ∑ x ∈ range no, ∑ x_1 ∈ range no, dm (↑i) x x_1 * ∑ x_2 ∈ range no, ∑ x_3 ∈ range no, dm y x_2 x_3 * kk (ps x x_1 + ps x_2 x_3) (∑ k ∈ range 3, (pc x x_1 k - pc x_2 x_3 k) ^ 2)
    rw [←Nat.Iio_eq_range i.1,←Fin.map_valEmbedding_Iio,sum_map];/-> ⊢ … = ∑ x < i, ∑ x_1 ∈ range no, ∑ x_2 ∈ range no, dm (↑i) x_1 x_2 * ∑ x_3 ∈ range no, ∑ x_4 ∈ range no, dm (Fin.valEmbedding x) x_3 x_4 * kk (ps x_1 x_2 + ps x_3 x_4) (∑ k ∈ range 3, (pc x_1 x_2 k - pc x_3 x_4 k) ^ 2) -/ rfl
  --> σ : Equiv.Perm (Fin 16)
  --> ⊢ HI ℙ (kinetic particles.mass fun x => ∏ i, ph (↑i) (x (σ i))) (∑ i ∈ range 16, ∑ k ∈ range 3, ek i k / 2)
  · refine ((HI.sum univ fun i _ => HI.sum univ fun k _ => (M.1 i _ _ (T i k)).mul 2⁻¹).map (mp σ)).c (fun x => ?_) (by simp only [sum_range,inv_mul_eq_div])
    --> x : Cf
    --> ⊢ ∑ i, ∑ i_1, 2⁻¹ * ((∏ l, ph (↑l) ((x ∘ ⇑σ) l) ^ 2) * (dp (↑i) i_1 ((x ∘ ⇑σ) i) / ph (↑i) ((x ∘ ⇑σ) i)) ^ 2) = kinetic particles.mass (fun x => ∏ i, ph (↑i) (x (σ i))) x
    rw [kin];refine Fintype.sum_equiv σ _ _ fun i => sum_congr rfl fun k _ => ?_
    --> i : Fin 16;  k : Fin 3;  x✝ : k ∈ univ
    --> ⊢ 2⁻¹ * ((∏ l, ph (↑l) ((x ∘ ⇑σ) l) ^ 2) * (dp (↑i) k ((x ∘ ⇑σ) i) / ph (↑i) ((x ∘ ⇑σ) i)) ^ 2) = (fderiv ℝ (fun x => ∏ i, ph (↑i) (x (σ i))) x) (ee (σ i) k) ^ 2 / 2
    have d (y : Space) : HasDerivAt (fun t : ℝ => ph i (y+t•EuclideanSpace.single k 1)) (dp i k y) 0 := by
      refine HasDerivAt.fun_sum fun p _ => ?_
      --> p : ℕ;  x✝ : p ∈ range no
      --> ⊢ HasDerivAt (fun t => cw (↑i) p * G (os p) (vec (oc p)) (y + t • EuclideanSpace.single k 1)) (cw (↑i) p * G (os p) (vec (oc p)) y * (-2 * (y.ofLp k - oc p ↑k) / os p)) 0
      simp only [Gs _ (vec _)]
      --> ⊢ HasDerivAt (fun t => cw (↑i) p * G (os p) (y + t • EuclideanSpace.single k 1) (vec (oc p))) (cw (↑i) p * G (os p) y (vec (oc p)) * (-2 * (y.ofLp k - oc p ↑k) / os p)) 0
      refine ((((dq y (vec (oc p)) k).fun_neg.div_const (os p)).exp.div_const (√(π*os p)^3)).const_mul (cw i p)).congr_deriv ?_
      --> ⊢ cw (↑i) p * (rexp (-‖y + 0 • EuclideanSpace.single k 1 - vec (oc p)‖ ^ 2 / os p) * (-(2 * (y.ofLp k - (vec (oc p)).ofLp k)) / os p) / √(π * os p) ^ 3) = cw (↑i) p * G (os p) y (vec (oc p)) * (-2 * (y.ofLp k - oc p ↑k) / os p)
      simp only [G,zero_smul,add_zero,va];/-> ⊢ cw (↑i) p * (rexp (-‖y - vec (oc p)‖ ^ 2 / os p) * (-(2 * (y.ofLp k - oc p ↑k)) / os p) / √(π * os p) ^ 3) = cw (↑i) p * (rexp (-‖y - vec (oc p)‖ ^ 2 / os p) / √(π * os p) ^ 3) * (-2 * (y.ofLp k - oc p ↑k) / os p) -/ ring
    rw [lin ((sm σ).differentiable (by simp) x) (d:=dp i k (x (σ i))*∏ j∈univ.erase i,ph j.1 (x (σ j)))]
    --> ⊢ … = (dp (↑i) k (x (σ i)) * ∏ j ∈ univ.erase i, ph (↑j) (x (σ j))) ^ 2 / 2
    · simp only [Function.comp,prod_pow]
      --> ⊢ 2⁻¹ * ((∏ x_1, ph (↑x_1) (x (σ x_1))) ^ 2 * (dp (↑i) k (x (σ i)) / ph (↑i) (x (σ i))) ^ 2) = (dp (↑i) k (x (σ i)) * ∏ x_1 ∈ univ.erase i, ph (↑x_1) (x (σ x_1))) ^ 2 / 2
      rw [←mul_prod_erase _ _ (mem_univ i)];have := pos i (x (σ i));/-> this : 0 < ph (↑i) (x (σ i))  ⊢ 2⁻¹ * ((ph (↑i) (x (σ i)) * …) ^ 2 * (dp (↑i) k (x (σ i)) / ph (↑i) (x (σ i))) ^ 2) = (dp (↑i) k (x (σ i)) * ∏ x_1 ∈ univ.erase i, ph (↑x_1) (x (σ x_1))) ^ 2 / 2 -/ field_simp
    --> ⊢ HasDerivAt (fun t => ∏ i_1, ph (↑i_1) ((x + t • ee (σ i) k) (σ i_1))) (dp (↑i) k (x (σ i)) * ∏ j ∈ univ.erase i, ph (↑j) (x (σ j))) 0
    · refine ((d _).mul_const _).congr_of_eventuallyEq (.of_forall fun t => ?_)
      --> t : ℝ  ⊢ … t = (fun y => ph (↑i) (x (σ i) + y • EuclideanSpace.single k 1) * …) t
      beta_reduce
      --> ⊢ … = ph (↑i) (x (σ i) + t • EuclideanSpace.single k 1) * …
      rw [←mul_prod_erase _ _ (mem_univ i)]
      --> ⊢ ph (↑i) ((x + t • ee (σ i) k) (σ i)) * ∏ x_1 ∈ univ.erase i, ph (↑x_1) ((x + t • ee (σ i) k) (σ x_1)) = …
      exact congrArg₂ _ (by simp [ee]) (prod_congr rfl fun j h => by simp [ee,ne_of_mem_erase h])
def RR (s : ℝ) (y : Space) := √(‖y‖^2+s)
def uu (s : ℝ) (y : Space) := (RR s y)⁻¹•y
def sg (s r : ℝ) := 1/r+s/(2*r^3)
def dot (a b : Space) := a 0*b 0+a 1*b 1+a 2*b 2
lemma nd (a : Space) : ‖a‖^2=dot a a := by rw [ns,Fin.sum_univ_three,dot];/-> ⊢ a.ofLp 0 ^ 2 + a.ofLp 1 ^ 2 + a.ofLp 2 ^ 2 = a.ofLp 0 * a.ofLp 0 + a.ofLp 1 * a.ofLp 1 + a.ofLp 2 * a.ofLp 2 -/ ring
lemma nadd (a b : Space) : ‖a+b‖^2=‖a‖^2+2*dot a b+‖b‖^2 := by simp [nd,dot];/-> ⊢ (a.ofLp 0 + b.ofLp 0) * (a.ofLp 0 + b.ofLp 0) + (a.ofLp 1 + b.ofLp 1) * (a.ofLp 1 + b.ofLp 1) + (a.ofLp 2 + b.ofLp 2) * (a.ofLp 2 + b.ofLp 2) = a.ofLp 0 * a.ofLp 0 + a.ofLp 1 * a.ofLp 1 + a.ofLp 2 * a.ofLp 2 + 2 * (a.ofLp 0 * b.ofLp 0 + a.ofLp 1 * b.ofLp 1 + a.ofLp 2 * b.ofLp 2) + (b.ofLp 0 * b.ofLp 0 + b.ofLp 1 * b.ofLp 1 + b.ofLp 2 * b.ofLp 2) -/ ring
lemma dle (a b : Space) : dot a b ≤ ‖a‖*‖b‖ := by nlinarith [nadd a b,norm_add_le a b,norm_nonneg (a+b)]
lemma R0 (s y) : 0 ≤ RR s y := sqrt_nonneg _
lemma R2 {s} (h : 0 ≤ s) (y) : RR s y^2=‖y‖^2+s := sq_sqrt (by positivity)
lemma Rn {s} (h : 0 ≤ s) (y) : ‖y‖ ≤ RR s y := le_sqrt_of_sq_le (by linarith)
lemma un {s} (h : 0 ≤ s) (y) : ‖uu s y‖ ≤ 1 := by
  rw [uu,norm_smul,norm_inv,norm_of_nonneg (R0 _ _)];exact inv_mul_le_one_of_le₀ (Rn h y) (R0 _ _)
lemma Ru {s} (h : 0 ≤ s) (y) : RR s y•uu s y=y := by
  by_cases e : RR s y=0
  --> e : RR s y = 0
  · have := Rn h y;rw [e] at this ⊢;/-> this : ‖y‖ ≤ 0  ⊢ 0 • uu s y = y -/ simp_all
  --> e : ¬RR s y = 0
  · exact smul_inv_smul₀ e _
lemma geo {s} (h : 0 ≤ s) (y d : Space) : (RR s (y+d)-RR s y)^2+RR s y*RR s (y+d)*‖uu s (y+d)-uu s y‖^2 ≤ ‖d‖^2 := by
  have a := R2 h y;have b := R2 h (y+d)
  --> a : RR s y ^ 2 = ‖y‖ ^ 2 + s;  b : RR s (y + d) ^ 2 = ‖y + d‖ ^ 2 + s
  have p := R0 s y;have q := R0 s (y+d)
  --> p : 0 ≤ RR s y;  q : 0 ≤ RR s (y + d)
  have e := Ru h y;have f := Ru h (y+d)
  --> e : RR s y • uu s y = y;  f : RR s (y + d) • uu s (y + d) = y + d
  have n := un h y;have m := un h (y+d)
  --> n : ‖uu s y‖ ≤ 1;  m : ‖uu s (y + d)‖ ≤ 1
  generalize RR s y=r at *;generalize RR s (y+d)=t at *
  --> r : ℝ;  a : r ^ 2 = ‖y‖ ^ 2 + s;  p : 0 ≤ r;  e : r • uu s y = y;  t : ℝ;  b : t ^ 2 = ‖y + d‖ ^ 2 + s
  --> q : 0 ≤ t;  f : t • uu s (y + d) = y + d
  --> ⊢ (t - r) ^ 2 + r * t * ‖uu s (y + d) - uu s y‖ ^ 2 ≤ ‖d‖ ^ 2
  generalize uu s y=u at *;generalize uu s (y+d)=v at *
  --> u : Space;  n : ‖u‖ ≤ 1;  e : r • u = y;  v : Space;  m : ‖v‖ ≤ 1;  f : t • v = y + d
  --> ⊢ (t - r) ^ 2 + r * t * ‖v - u‖ ^ 2 ≤ ‖d‖ ^ 2
  have g : d=t•v-r•u := by rw [e,f];/-> ⊢ d = y + d - y -/ abel
  have i : ‖d‖^2=r*t*‖v-u‖^2+(t-r)*(t*‖v‖^2-r*‖u‖^2) := by simp only [nd];simp [g,dot];ring
  rw [←e] at a;rw [←f] at b
  --> a : r ^ 2 = ‖r • u‖ ^ 2 + s;  b : t ^ 2 = ‖t • v‖ ^ 2 + s
  simp only [norm_smul,mul_pow,norm_eq_abs,sq_abs] at a b
  --> a : r ^ 2 = r ^ 2 * ‖u‖ ^ 2 + s;  b : t ^ 2 = t ^ 2 * ‖v‖ ^ 2 + s
  have : 0 ≤ (t-r)*(t*‖v‖^2-r*‖u‖^2)-(t-r)^2 := by
    rcases p.eq_or_lt with rfl|p
    --> p : 0 ≤ 0;  e : 0 • u = y;  g : d = t • v - 0 • u
    --> i : ‖d‖ ^ 2 = 0 * t * ‖v - u‖ ^ 2 + (t - 0) * (t * ‖v‖ ^ 2 - 0 * ‖u‖ ^ 2)
    --> a : 0 ^ 2 = 0 ^ 2 * ‖u‖ ^ 2 + s  ⊢ 0 ≤ (t - 0) * (t * ‖v‖ ^ 2 - 0 * ‖u‖ ^ 2) - (t - 0) ^ 2
    · linarith
    --> p : 0 < r
    rcases q.eq_or_lt with rfl|q
    --> q : 0 ≤ 0;  f : 0 • v = y + d;  g : d = 0 • v - r • u
    --> i : ‖d‖ ^ 2 = r * 0 * ‖v - u‖ ^ 2 + (0 - r) * (0 * ‖v‖ ^ 2 - r * ‖u‖ ^ 2)
    --> b : 0 ^ 2 = 0 ^ 2 * ‖v‖ ^ 2 + s  ⊢ 0 ≤ (0 - r) * (0 * ‖v‖ ^ 2 - r * ‖u‖ ^ 2) - (0 - r) ^ 2
    · linarith
    --> q : 0 < t
    apply nonneg_of_mul_nonneg_right _ (mul_pos p q)
    --> ⊢ 0 ≤ r * t * ((t - r) * (t * ‖v‖ ^ 2 - r * ‖u‖ ^ 2) - (t - r) ^ 2)
    linear_combination mul_nonneg h (sq_nonneg (t-r))+(t-r)*r*b-(t-r)*t*a
  linarith
lemma del {s h} (s0 : 0 ≤ s) (y d : Space) (p : 0<RR s y) (H : ‖d‖ ≤ h) : |RR s (y+d)-RR s y| ≤ h ∧ ∃ e,0 ≤ e ∧ dot (uu s y) d=RR s (y+d)-RR s y-e ∧ 2*RR s y*e=‖d‖^2-(RR s (y+d)-RR s y)^2 := by
  have q := R0 s (y+d)
  --> q : 0 ≤ RR s (y + d)
  have g := (le_add_of_nonneg_right (by positivity)).trans (geo s0 y d)
  --> g : (RR s (y + d) - RR s y) ^ 2 ≤ ‖d‖ ^ 2
  refine ⟨(abs_le_of_sq_le_sq g (norm_nonneg _)).trans H,(‖d‖^2-(RR s (y+d)-RR s y)^2)/(2*RR s y),div_nonneg (by linarith) (by positivity),?_,by field_simp⟩
  --> ⊢ dot (uu s y) d = RR s (y + d) - RR s y - (‖d‖ ^ 2 - (RR s (y + d) - RR s y) ^ 2) / (2 * RR s y)
  have : dot (uu s y) d=dot y d/RR s y := by simp [dot,uu];/-> ⊢ (RR s y)⁻¹ * y.ofLp 0 * d.ofLp 0 + (RR s y)⁻¹ * y.ofLp 1 * d.ofLp 1 + (RR s y)⁻¹ * y.ofLp 2 * d.ofLp 2 = (y.ofLp 0 * d.ofLp 0 + y.ofLp 1 * d.ofLp 1 + y.ofLp 2 * d.ofLp 2) / RR s y -/ ring
  rw [this];field_simp;/-> ⊢ dot y d * 2 = RR s y * (RR s (y + d) - RR s y) * 2 - (‖d‖ ^ 2 - (RR s (y + d) - RR s y) ^ 2) -/ linarith [R2 s0 y,R2 s0 (y+d),nadd y d]
lemma verr {s h} (s0 : 0 ≤ s) (y d : Space) (p : 0<RR s y) (H : ‖d‖ ≤ h) : ‖uu s (y+d)-uu s y-(RR s y)⁻¹•(d-dot (uu s y) d•uu s y)‖ ≤ ve (h/RR s y) := by
  obtain ⟨a,e,e0,e1,e2⟩ := del s0 y d p H
  --> a : |RR s (y + d) - RR s y| ≤ h;  e : ℝ;  e0 : 0 ≤ e;  e1 : dot (uu s y) d = RR s (y + d) - RR s y - e
  --> e2 : 2 * RR s y * e = ‖d‖ ^ 2 - (RR s (y + d) - RR s y) ^ 2
  have g := geo s0 y d
  --> g : (RR s (y + d) - RR s y) ^ 2 + RR s y * RR s (y + d) * ‖uu s (y + d) - uu s y‖ ^ 2 ≤ ‖d‖ ^ 2
  have f : d=RR s (y+d)•uu s (y+d)-RR s y•uu s y := by rw [Ru s0,Ru s0];abel
  have n := un s0 y;have m := un s0 (y+d)
  --> n : ‖uu s y‖ ≤ 1;  m : ‖uu s (y + d)‖ ≤ 1
  have H2 : ‖d‖^2 ≤ h^2 := by gcongr
  generalize RR s y=r at *;generalize RR s (y+d)=t at *
  --> r : ℝ;  p : 0 < r;  t : ℝ;  a : |t - r| ≤ h;  e1 : dot (uu s y) d = t - r - e
  --> e2 : 2 * r * e = ‖d‖ ^ 2 - (t - r) ^ 2
  --> g : (t - r) ^ 2 + r * t * ‖uu s (y + d) - uu s y‖ ^ 2 ≤ ‖d‖ ^ 2
  --> f : d = t • uu s (y + d) - r • uu s y
  --> ⊢ ‖uu s (y + d) - uu s y - r⁻¹ • (d - dot (uu s y) d • uu s y)‖ ≤ ve (h / r)
  generalize uu s y=u at *;generalize uu s (y+d)=v at *
  --> u : Space;  n : ‖u‖ ≤ 1;  e1 : dot u d = t - r - e;  v : Space;  m : ‖v‖ ≤ 1
  --> g : (t - r) ^ 2 + r * t * ‖v - u‖ ^ 2 ≤ ‖d‖ ^ 2;  f : d = t • v - r • u
  --> ⊢ ‖v - u - r⁻¹ • (d - dot u d • u)‖ ≤ ve (h / r)
  unfold ve;split_ifs with c
  --> c : 2 * (h / r) ≤ 1  ⊢ ‖v - u - r⁻¹ • (d - dot u d • u)‖ ≤ h / r * (h / r)
  · have : v-u-r⁻¹•(d-dot u d•u)= -(r⁻¹•((t-r)•(v-u)+e•u)) := by
      rw [e1,f];/-> ⊢ v - u - r⁻¹ • (t • v - r • u - (t - r - e) • u) = -(r⁻¹ • ((t - r) • (v - u) + e • u)) -/ match_scalars <;> field_simp <;> ring
    rw [this,norm_neg,norm_smul];grw [norm_add_le]
    --> ⊢ ‖r⁻¹‖ * (‖(t - r) • (v - u)‖ + ‖e • u‖) ≤ h / r * (h / r)
    simp only [norm_smul,norm_inv,norm_eq_abs,abs_of_pos p,abs_of_nonneg e0]
    --> ⊢ r⁻¹ * (|t - r| * ‖v - u‖ + e * ‖u‖) ≤ h / r * (h / r)
    grw [n];field_simp at c ⊢
    --> c : 2 * h ≤ r  ⊢ r * (|t - r| * ‖v - u‖ + e) ≤ h ^ 2
    have : 0 ≤ t-r/2 := by linarith [(abs_le.1 a).1]
    have : 0 ≤ (t-r/2)*r*‖v-u‖^2 := by positivity
    linarith [sq_nonneg (|t-r|-r*‖v-u‖/2),sq_abs (t-r)]
  --> c : ¬2 * (h / r) ≤ 1  ⊢ ‖v - u - r⁻¹ • (d - dot u d • u)‖ ≤ 2 + h / r
  · have : ‖d-dot u d•u‖ ≤ h := by
      apply le_of_sq_le_sq _ ((norm_nonneg _).trans H)
      --> ⊢ ‖d - dot u d • u‖ ^ 2 ≤ h ^ 2
      have : ‖d-dot u d•u‖^2=‖d‖^2+dot u d^2*(‖u‖^2-2) := by simp [nd,dot];ring
      rw [this];grw [n];/-> ⊢ ‖d‖ ^ 2 + dot u d ^ 2 * (1 ^ 2 - 2) ≤ h ^ 2 -/ linarith [sq_nonneg (dot u d)]
    grw [norm_sub_le,norm_sub_le v u,norm_smul,this,n,m,norm_inv,norm_of_nonneg p.le];apply le_of_eq;/-> ⊢ 1 + 1 + r⁻¹ * h = 2 + h / r -/ ring
lemma serr {s h} (w) (s0 : 0 ≤ s) (y d : Space) (l : h<RR s y) (H : ‖d‖ ≤ h) : w*sg s (RR s y)-se w s (RR s y) h*h^2-w*((RR s y^2+3*s/2)/RR s y^4)*dot (uu s y) d ≤ w*sg s (RR s (y+d)) := by
  have h0 := (norm_nonneg _).trans H
  --> h0 : 0 ≤ h
  have p := h0.trans_lt l
  --> p : 0 < RR s y
  obtain ⟨a,e,e0,e1,e2⟩ := del s0 y d p H
  --> a : |RR s (y + d) - RR s y| ≤ h;  e : ℝ;  e0 : 0 ≤ e;  e1 : dot (uu s y) d = RR s (y + d) - RR s y - e
  --> e2 : 2 * RR s y * e = ‖d‖ ^ 2 - (RR s (y + d) - RR s y) ^ 2
  rw [e1]
  --> ⊢ … - … * (RR s (y + d) - RR s y - e) ≤ w * sg s (RR s (y + d))
  generalize RR s y=r at *;generalize RR s (y+d)=t at *
  --> r : ℝ;  l : h < r;  p : 0 < r;  t : ℝ;  a : |t - r| ≤ h;  e1 : dot (uu s y) d = t - r - e
  --> e2 : 2 * r * e = ‖d‖ ^ 2 - (t - r) ^ 2
  --> ⊢ w * sg s r - se w s r h * h ^ 2 - w * ((r ^ 2 + 3 * s / 2) / r ^ 4) * (t - r - e) ≤ w * sg s t
  have H2 : ‖d‖^2 ≤ h^2 := by gcongr
  have L : 0<r-h := by linarith
  have lt : r-h ≤ t := by linarith [(abs_le.1 a).1]
  have lr : r-h ≤ r := by linarith
  have q := L.trans_le lt
  --> q : 0 < t
  have a2 := sq_le_sq' (abs_le.1 a).1 (abs_le.1 a).2
  --> a2 : (t - r) ^ 2 ≤ h ^ 2
  obtain ⟨M,M0,M1,M2⟩ : ∃ M,0 ≤ M ∧ M ≤ h^2*(((r-h)^2+3*s)/(r-h)^5) ∧ sg s t=sg s r-(r^2+3*s/2)/r^4*(t-r)+M := by
    refine ⟨(t-r)^2*(1/(r^2*t)+s/2*(3/(r^4*t)+2/(r^3*t^2)+1/(r^2*t^3))),by positivity,?_,by unfold sg;field_simp;/-> ⊢ (t ^ 2 * 2 + s) * r ^ 4 = t ^ 3 * (r * (2 * r ^ 2 + s) - (2 * r ^ 2 + s * 3) * (t - r)) + (t - r) ^ 2 * (t ^ 2 * 2 * r ^ 2 + s * (t * (t * 3 + 2 * r) + r ^ 2)) -/ ring⟩
    --> ⊢ (t - r) ^ 2 * (1 / (r ^ 2 * t) + s / 2 * (3 / (r ^ 4 * t) + 2 / (r ^ 3 * t ^ 2) + 1 / (r ^ 2 * t ^ 3))) ≤ …
    generalize r-h=z at *
    --> z : ℝ;  L : 0 < z;  lt : z ≤ t;  lr : z ≤ r  ⊢ … ≤ h ^ 2 * ((z ^ 2 + 3 * s) / z ^ 5)
    calc _  ≤  h^2*(1/(z^2*z)+s/2*(3/(z^4*z)+2/(z^3*z^2)+1/(z^2*z^3))) := by gcongr
         _ = _ := by field_simp;/-> ⊢ h ^ 2 * (z ^ 2 * 2 + s * (3 + 2 + 1)) = h ^ 2 * 2 * (z ^ 2 + s * 3) -/ ring
  have g : 0 ≤ (r^2+3*s/2)/r^4 := by positivity
  rw [M2,se];split_ifs with c
  --> c : 0 ≤ w
  --> ⊢ w * sg s r - w * (r * r + 3 * s / 2) / (2 * r ^ 5) * h ^ 2 - … ≤ w * (sg s r - (r ^ 2 + 3 * s / 2) / r ^ 4 * (t - r) + M)
  · have : e ≤ h^2/(2*r) := by field_simp;/-> ⊢ e * 2 * r ≤ h ^ 2 -/ linarith [sq_nonneg (t-r)]
    linear_combination mul_le_mul_of_nonneg_left this (mul_nonneg c g)+mul_nonneg c M0
  --> c : ¬0 ≤ w
  --> ⊢ w * sg s r - -w * ((r - h) ^ 2 + 3 * s) / (r - h) ^ 5 * h ^ 2 - … ≤ w * (sg s r - (r ^ 2 + 3 * s / 2) / r ^ 4 * (t - r) + M)
  · have c : 0 ≤ -w := by linarith
    linear_combination mul_le_mul_of_nonneg_left M1 c+mul_nonneg (mul_nonneg c g) e0
lemma btan (a b) : boys 0 a-(b-a)*boys 1 a ≤ boys 0 b := …  -- left out, as it's proved elsewhere
def BB (w s q : ℝ) := w*(2/√(π*s)*boys 1 (q/s)/s)
lemma berr {s w h} (s0 : 0<s) (w0 : 0 ≤ w) (y d : Space) (H : ‖d‖ ≤ h) : w*kk s (‖y‖^2)-BB w s (‖y‖^2)*h^2-2*BB w s (‖y‖^2)*dot y d ≤ w*kk s (‖y+d‖^2) := by
  have : 0 ≤ boys 1 (‖y‖^2/s) := intervalIntegral.integral_nonneg zero_le_one fun t ht => by have := ht.1;/-> t : ℝ;  ht : t ∈ Set.Icc 0 1;  this : 0 ≤ t  ⊢ 0 ≤ t ^ (2 * 1) * rexp (-(‖y‖ ^ 2 / s) * t ^ 2) -/ positivity
  have b : 0 ≤ BB w s (‖y‖^2) := by unfold BB;/-> ⊢ 0 ≤ w * (2 / √(π * s) * boys 1 (‖y‖ ^ 2 / s) / s) -/ positivity
  have H2 : ‖d‖^2 ≤ h^2 := by gcongr
  grw [←H2]
  --> ⊢ w * kk s (‖y‖ ^ 2) - BB w s (‖y‖ ^ 2) * ‖d‖ ^ 2 - 2 * BB w s (‖y‖ ^ 2) * dot y d ≤ w * kk s (‖y + d‖ ^ 2)
  have := mul_le_mul_of_nonneg_left (btan (‖y‖^2/s) (‖y+d‖^2/s)) (show 0 ≤ w*(2/√(π*s)) by positivity)
  --> this : w * (2 / √(π * s)) * (boys 0 (‖y‖ ^ 2 / s) - (‖y + d‖ ^ 2 / s - ‖y‖ ^ 2 / s) * boys 1 (‖y‖ ^ 2 / s)) ≤ w * (2 / √(π * s)) * boys 0 (‖y + d‖ ^ 2 / s)
  unfold BB kk;rw [nadd] at *;linear_combination this
def AA (x : Space) := ∑ j∈range (7+nf),fw j•uu (fs j) (x-vec (fc j))
def Good (x : Space) := ∃ s,0<s ∧ mu ≤ (∑ j∈range nf,fw (7+j)*sg (fs (7+j)) (RR (fs (7+j)) (x-vec (fc (7+j)))))+(∑ j∈range nb,bw j*K (s+bs j) x (vec (bc j)))-‖AA x‖^2/2-1/√(π*(s+s))
lemma s3 (f : ℕ → ℝ) : ∑ k∈range 3,f k=f 0+f 1+f 2 := by simp [sum_range_succ]
lemma nv (f) : ∑ k∈range 3,f k^2=‖vec f‖^2 := by simp [ns,sum_range,va]
lemma dsum (I : Finset ℕ) (w : ℕ → ℝ) (u : ℕ → ℕ → ℝ) (d) : ∑ j∈I,w j*dot (vec (u j)) d=dot (vec fun k => ∑ j∈I,w j*u j k) d := by
  simp only [dot,va,mul_add,sum_add_distrib,sum_mul,mul_assoc]
lemma by0e (x) : by0 x=boys 0 x := by
  unfold by0;split_ifs with h
  swap;/-> h : ¬0 < x  ⊢ boys 0 x = boys 0 x -/ rfl
  --> h : 0 < x  ⊢ √π / 2 * erf √x / √x = boys 0 x
  have p := sqrt_pos.2 h
  --> p : 0 < √x
  have := intervalIntegral.integral_comp_mul_left (a:=0) (b:=1) (fun t => exp (-t^2)) p.ne'
  --> this : ∫ (x_1 : ℝ) in 0..1, rexp (-(√x * x_1) ^ 2) = (√x)⁻¹ • ∫ (x : ℝ) in √x * 0..√x * 1, rexp (-x ^ 2)
  simp only [mul_pow,sq_sqrt h.le,mul_zero,mul_one,smul_eq_mul] at this
  --> this : ∫ (x_1 : ℝ) in 0..1, rexp (-(x * x_1 ^ 2)) = (√x)⁻¹ * ∫ (x : ℝ) in 0..√x, rexp (-x ^ 2)
  simp only [boys,Numerics.erf,mul_zero,pow_zero,one_mul,neg_mul,this];field_simp
lemma by1e : by1=boys 1 := …  -- left out, as it's much like another proof
lemma kqe : kq=kk := by ext s q;/-> s q : ℝ  ⊢ kq s q = kk s q -/ simp only [kq,kk,by0e]
lemma cellok (F : Facts) {x y z b s} (c : 0 ≤ cell x y z b s) (d : Space) (hd : ∀ k,|d k| ≤ b) : Good (vec (v3 x y z)+d) := by
  obtain ⟨-,-,hb,hf,-⟩ := F
  --> hb : ∀ j < nb, 0 < bs j ∧ 0 ≤ bw j
  --> hf : ∀ j < 7 + nf, 0 ≤ fs j ∧ fs j ≤ 25 ∧ ∑ k ∈ range 3, fc j k ^ 2 ≤ 25
  unfold cell at c
  rw [kqe,by1e] at c
  extract_lets h Y R U W A J e g Q B t1 t2 an t3 t4 at c
  --> h : ℝ;  Y : ℕ → ℕ → ℝ;  R : ℕ → ℝ;  U : ℕ → ℕ → ℝ;  W A : ℕ → ℝ;  J : ℕ → ℕ → ℝ;  e : ℝ
  --> g Q B : ℕ → ℝ;  t1 t2 an t3 t4 : ℝ
  --> c : 0 ≤ if 0 < s ∧ (∀ j < 7 + nf, 0 < R j) ∧ ∀ j < nf, h < R (7 + j) then t1 + t2 - t3 - t4 - 1 / √(π * (s + s)) - mu else -1
  split_ifs at c with C
  swap;/-> C : ¬(0 < s ∧ (∀ j < 7 + nf, 0 < R j) ∧ ∀ j < nf, h < R (7 + j));  c : 0 ≤ -1 -/ norm_num at c
  --> C : 0 < s ∧ (∀ j < 7 + nf, 0 < R j) ∧ ∀ j < nf, h < R (7 + j)
  --> c : 0 ≤ t1 + t2 - t3 - t4 - 1 / √(π * (s + s)) - mu
  obtain ⟨s0,r0,rh⟩ := C
  --> s0 : 0 < s;  r0 : ∀ j < 7 + nf, 0 < R j;  rh : ∀ j < nf, h < R (7 + j)
  have b0 := (abs_nonneg _).trans (hd 0)
  --> b0 : 0 ≤ b
  have H : ‖d‖ ≤ h := by
    apply le_of_sq_le_sq _ (by positivity)
    --> ⊢ ‖d‖ ^ 2 ≤ h ^ 2
    have q k := sq_le_sq' (abs_le.1 (hd k)).1 (abs_le.1 (hd k)).2
    --> q : ∀ (k : Fin 3), d.ofLp k ^ 2 ≤ b ^ 2
    simp only [ns,Fin.sum_univ_three,h];/-> ⊢ d.ofLp 0 ^ 2 + d.ofLp 1 ^ 2 + d.ofLp 2 ^ 2 ≤ (1.7321 * b) ^ 2 -/ linarith [q 0,q 1,q 2,sq_nonneg b]
  have sh (f) : vec (v3 x y z)+d-vec f=vec (fun k => v3 x y z k-f k)+d := by ext k;simp [va];/-> k : Fin 3  ⊢ v3 x y z ↑k + d.ofLp k - f ↑k = v3 x y z ↑k - f ↑k + d.ofLp k -/ ring
  have eR j : RR (fs j) (vec (Y j))=R j := by rw [RR,←nv]
  have eU j : uu (fs j) (vec (Y j))=vec (U j) := by rw [uu,eR];ext k;/-> k : Fin 3  ⊢ ((R j)⁻¹ • vec (Y j)).ofLp k = (vec (U j)).ofLp k -/ simp [va,U,inv_mul_eq_div]
  have T1 := sum_le_sum (s:=range nf) fun j hj => serr (fw (7+j)) (hf (7+j) (by simpa using hj)).1 (vec (Y (7+j))) d (by rw [eR];exact rh j (mem_range.1 hj)) H
  --> T1 : ∑ i ∈ range nf, (fw (7 + i) * sg (fs (7 + i)) (RR (fs (7 + i)) (vec (Y (7 + i)))) - se (fw (7 + i)) (fs (7 + i)) (RR (fs (7 + i)) (vec (Y (7 + i)))) h * h ^ 2 - fw (7 + i) * ((RR (fs (7 + i)) (vec (Y (7 + i))) ^ 2 + 3 * fs (7 + i) / 2) / RR (fs (7 + i)) (vec (Y (7 + i))) ^ 4) * dot (uu (fs (7 + i)) (vec (Y (7 + i)))) d) ≤ ∑ i ∈ range nf, fw (7 + i) * sg (fs (7 + i)) (RR (fs (7 + i)) (vec (Y (7 + i)) + d))
  simp only [eR,eU] at T1
  --> T1 : ∑ x ∈ range nf, (fw (7 + x) * sg (fs (7 + x)) (R (7 + x)) - se (fw (7 + x)) (fs (7 + x)) (R (7 + x)) h * h ^ 2 - fw (7 + x) * ((R (7 + x) ^ 2 + 3 * fs (7 + x) / 2) / R (7 + x) ^ 4) * dot (vec (U (7 + x))) d) ≤ …
  rw [sum_sub_distrib,dsum] at T1
  --> T1 : ∑ x ∈ range nf, (… - …) - dot (vec fun k => ∑ j ∈ range nf, fw (7 + j) * ((R (7 + j) ^ 2 + 3 * fs (7 + j) / 2) / R (7 + j) ^ 4) * U (7 + j) k) d ≤ …
  change t1-dot (vec fun k => ∑ j∈range nf,g j*U (7+j) k) d ≤ _ at T1
  --> T1 : t1 - dot (vec fun k => ∑ j ∈ range nf, g j * U (7 + j) k) d ≤ …
  have T2 := sum_le_sum (s:=range nb) fun j hj => berr (add_pos s0 (hb j (mem_range.1 hj)).1) (hb j (mem_range.1 hj)).2 (vec fun k => v3 x y z k-bc j k) d H
  --> T2 : ∑ i ∈ range nb, (bw i * kk (s + bs i) (‖vec fun k => v3 x y z k - bc i k‖ ^ 2) - BB (bw i) (s + bs i) (‖vec fun k => v3 x y z k - bc i k‖ ^ 2) * h ^ 2 - 2 * BB (bw i) (s + bs i) (‖vec fun k => v3 x y z k - bc i k‖ ^ 2) * dot (vec fun k => v3 x y z k - bc i k) d) ≤ ∑ i ∈ range nb, bw i * kk (s + bs i) (‖(vec fun k => v3 x y z k - bc i k) + d‖ ^ 2)
  simp only [←nv] at T2
  --> T2 : ∑ x_1 ∈ range nb, (bw x_1 * kk (s + bs x_1) (∑ k ∈ range 3, (v3 x y z k - bc x_1 k) ^ 2) - BB (bw x_1) (s + bs x_1) (∑ k ∈ range 3, (v3 x y z k - bc x_1 k) ^ 2) * h ^ 2 - 2 * BB (bw x_1) (s + bs x_1) (∑ k ∈ range 3, (v3 x y z k - bc x_1 k) ^ 2) * dot (vec fun k => v3 x y z k - bc x_1 k) d) ≤ …
  rw [sum_sub_distrib,dsum] at T2
  --> T2 : ∑ x_1 ∈ range nb, (… - …) - dot (vec fun k => ∑ j ∈ range nb, 2 * BB (bw j) (s + bs j) (∑ k ∈ range 3, (v3 x y z k - bc j k) ^ 2) * (v3 x y z k - bc j k)) d ≤ …
  change t2-dot (vec fun k => ∑ j∈range nb,2*B j*(v3 x y z k-bc j k)) d ≤ _ at T2
  --> T2 : t2 - dot (vec fun k => ∑ j ∈ range nb, 2 * B j * (v3 x y z k - bc j k)) d ≤ …
  let D := vec fun k => dot (vec (J k)) d
  have eA : vec A=∑ j∈range (7+nf),fw j•vec (U j) := by ext k;/-> k : Fin 3  ⊢ (vec A).ofLp k = (∑ j ∈ range (7 + nf), fw j • vec (U j)).ofLp k -/ simp [va,A]
  have eD : D=∑ j∈range (7+nf),fw j•((R j)⁻¹•(d-dot (vec (U j)) d•vec (U j))) := by
    ext k
    --> k : Fin 3
    --> ⊢ D.ofLp k = (∑ j ∈ range (7 + nf), fw j • (R j)⁻¹ • (d - dot (vec (U j)) d • vec (U j))).ofLp k
    fin_cases k <;> simp [D,va,dot,J,W] <;> simp only [←sum_sub_distrib,sum_mul,←sum_neg_distrib,←sum_add_distrib] <;> exact sum_congr rfl fun j _ => by ring
  obtain ⟨E,eE,nE⟩ : ∃ E,AA (vec (v3 x y z)+d)=vec A+(D+E) ∧ ‖E‖ ≤ e := by
    refine ⟨AA (vec (v3 x y z)+d)-vec A-D,by abel,?_⟩
    --> ⊢ ‖AA (vec (v3 x y z) + d) - vec A - D‖ ≤ e
    rw [eA,eD,AA];simp only [←sum_sub_distrib,←smul_sub,sh]
    --> ⊢ ‖∑ x_1 ∈ range (7 + nf), fw x_1 • (uu (fs x_1) ((vec fun k => v3 x y z k - fc x_1 k) + d) - vec (U x_1) - (R x_1)⁻¹ • (d - dot (vec (U x_1)) d • vec (U x_1)))‖ ≤ e
    refine norm_sum_le_of_le _ fun j hj => ?_
    --> j : ℕ;  hj : j ∈ range (7 + nf)
    --> ⊢ ‖fw j • (uu (fs j) ((vec fun k => v3 x y z k - fc j k) + d) - vec (U j) - (R j)⁻¹ • (d - dot (vec (U j)) d • vec (U j)))‖ ≤ |fw j| * ve (h / R j)
    have := verr (hf j (mem_range.1 hj)).1 (vec (Y j)) d (by rw [eR];exact r0 j (mem_range.1 hj)) H
    --> this : ‖uu (fs j) (vec (Y j) + d) - uu (fs j) (vec (Y j)) - (RR (fs j) (vec (Y j)))⁻¹ • (d - dot (uu (fs j) (vec (Y j))) d • uu (fs j) (vec (Y j)))‖ ≤ ve (h / RR (fs j) (vec (Y j)))
    rw [eR,eU] at this
    --> this : ‖uu (fs j) (vec (Y j) + d) - vec (U j) - (R j)⁻¹ • (d - dot (vec (U j)) d • vec (U j))‖ ≤ ve (h / R j)
    rw [norm_smul];/-> ⊢ ‖fw j‖ * ‖… - …‖ ≤ |fw j| * ve (h / R j) -/ exact mul_le_mul_of_nonneg_left this (abs_nonneg _)
  have e0 : 0 ≤ e := (norm_nonneg _).trans nE
  have nD : ‖D‖ ≤ √(∑ k∈range 3,∑ l∈range 3,J k l^2)*h := by
    grw [←H]
    --> ⊢ ‖D‖ ≤ √(∑ k ∈ range 3, ∑ l ∈ range 3, J k l ^ 2) * ‖d‖
    apply le_of_sq_le_sq _ (by positivity)
    --> ⊢ ‖D‖ ^ 2 ≤ (√(∑ k ∈ range 3, ∑ l ∈ range 3, J k l ^ 2) * ‖d‖) ^ 2
    rw [mul_pow,sq_sqrt (by positivity),←nv,sum_mul]
    --> ⊢ ∑ k ∈ range 3, dot (vec (J k)) d ^ 2 ≤ ∑ i ∈ range 3, (∑ l ∈ range 3, J i l ^ 2) * ‖d‖ ^ 2
    refine sum_le_sum fun k _ => ?_
    --> k : ℕ;  x✝ : k ∈ range 3  ⊢ dot (vec (J k)) d ^ 2 ≤ (∑ l ∈ range 3, J k l ^ 2) * ‖d‖ ^ 2
    simpa [Fin.sum_univ_three,s3,dot,va,ns] using sum_mul_sq_le_sq_mul_sq univ (fun l : Fin 3 => J k l) (fun l => d l)
  have T3 : ‖AA (vec (v3 x y z)+d)‖^2/2 ≤ t3+dot (vec A) D := by
    have a : an=‖vec A‖ := by simp only [an,nv,sqrt_sq (norm_nonneg _)]
    have : dot (vec A) (D+E)=dot (vec A) D+dot (vec A) E := by simp [dot];/-> ⊢ (vec A).ofLp 0 * (D.ofLp 0 + E.ofLp 0) + (vec A).ofLp 1 * (D.ofLp 1 + E.ofLp 1) + (vec A).ofLp 2 * (D.ofLp 2 + E.ofLp 2) = (vec A).ofLp 0 * D.ofLp 0 + (vec A).ofLp 1 * D.ofLp 1 + (vec A).ofLp 2 * D.ofLp 2 + ((vec A).ofLp 0 * E.ofLp 0 + (vec A).ofLp 1 * E.ofLp 1 + (vec A).ofLp 2 * E.ofLp 2) -/ ring
    rw [eE,nadd,this];grw [dle _ E,norm_add_le,nE,nD];simp only [t3,a];/-> ⊢ (‖vec A‖ ^ 2 + 2 * (dot (vec A) D + ‖vec A‖ * e) + (√(∑ k ∈ range 3, ∑ l ∈ range 3, J k l ^ 2) * h + e) ^ 2) / 2 ≤ ‖vec A‖ ^ 2 / 2 + ‖vec A‖ * e + (√(∑ k ∈ range 3, ∑ l ∈ range 3, J k l ^ 2) * h + e) ^ 2 / 2 + dot (vec A) D -/ linarith
  have T4 : ∑ k : Fin 3,((∑ j∈range nf,g j*U (7+j) k)+(∑ j∈range nb,2*B j*(v3 x y z k-bc j k))+∑ l∈range 3,A l*J l k)*d k ≤ t4 := by
    refine le_of_le_of_eq ?_ (sum_range _).symm
    --> ⊢ … ≤ ∑ i, |∑ j ∈ range nf, g j * U (7 + j) ↑i + ∑ j ∈ range nb, 2 * B j * (v3 x y z ↑i - bc j ↑i) + ∑ l ∈ range 3, A l * J l ↑i| * b
    refine sum_le_sum fun k _ => (le_abs_self _).trans ?_
    --> k : Fin 3;  x✝ : k ∈ univ
    --> ⊢ |…| ≤ |∑ j ∈ range nf, g j * U (7 + j) ↑k + ∑ j ∈ range nb, 2 * B j * (v3 x y z ↑k - bc j ↑k) + ∑ l ∈ range 3, A l * J l ↑k| * b
    rw [abs_mul];/-> ⊢ … * |d.ofLp k| ≤ |∑ j ∈ range nf, g j * U (7 + j) ↑k + ∑ j ∈ range nb, 2 * B j * (v3 x y z ↑k - bc j ↑k) + ∑ l ∈ range 3, A l * J l ↑k| * b -/ grw [hd k]
  refine ⟨s,s0,?_⟩
  --> ⊢ mu ≤ ∑ j ∈ range nf, fw (7 + j) * sg (fs (7 + j)) (RR (fs (7 + j)) (vec (v3 x y z) + d - vec (fc (7 + j)))) + ∑ j ∈ range nb, bw j * K (s + bs j) (vec (v3 x y z) + d) (vec (bc j)) - ‖AA (vec (v3 x y z) + d)‖ ^ 2 / 2 - 1 / √(π * (s + s))
  simp only [K,sh]
  --> ⊢ mu ≤ ∑ x_1 ∈ range nf, fw (7 + x_1) * sg (fs (7 + x_1)) (RR (fs (7 + x_1)) ((vec fun k => v3 x y z k - fc (7 + x_1) k) + d)) + ∑ x_1 ∈ range nb, bw x_1 * kk (s + bs x_1) (‖(vec fun k => v3 x y z k - bc x_1 k) + d‖ ^ 2) - ‖AA (vec (v3 x y z) + d)‖ ^ 2 / 2 - 1 / √(π * (s + s))
  simp only [Fin.sum_univ_three,s3,D,dot,va,Y,Fin.val_zero,Fin.val_one,Fin.val_two] at T1 T2 T3 T4
  --> T3 : ‖AA (vec (v3 x y z) + d)‖ ^ 2 / 2 ≤ t3 + (A 0 * (J 0 0 * d.ofLp 0 + J 0 1 * d.ofLp 1 + J 0 2 * d.ofLp 2) + A 1 * (J 1 0 * d.ofLp 0 + J 1 1 * d.ofLp 1 + J 1 2 * d.ofLp 2) + A 2 * (J 2 0 * d.ofLp 0 + J 2 1 * d.ofLp 1 + J 2 2 * d.ofLp 2))
  --> T1 : t1 - ((∑ x ∈ range nf, g x * U (7 + x) 0) * d.ofLp 0 + (∑ x ∈ range nf, g x * U (7 + x) 1) * d.ofLp 1 + (∑ x ∈ range nf, g x * U (7 + x) 2) * d.ofLp 2) ≤ ∑ x_1 ∈ range nf, fw (7 + x_1) * sg (fs (7 + x_1)) (RR (fs (7 + x_1)) ((vec fun k => v3 x y z k - fc (7 + x_1) k) + d))
  --> T2 : t2 - ((∑ x_1 ∈ range nb, 2 * B x_1 * (v3 x y z 0 - bc x_1 0)) * d.ofLp 0 + (∑ x_1 ∈ range nb, 2 * B x_1 * (v3 x y z 1 - bc x_1 1)) * d.ofLp 1 + (∑ x_1 ∈ range nb, 2 * B x_1 * (v3 x y z 2 - bc x_1 2)) * d.ofLp 2) ≤ …
  linarith only [T1,T2,T3,T4,c]
lemma cut {i n k : ℕ} {x : ℝ} (n0 : 0<n) (h : |x-tc i k| ≤ th i) : ∃ a < n,|x-Numerics.sub i n k a| ≤ th i/n := by
  rw [abs_le] at h
  --> h : -th i ≤ x - tc i k ∧ x - tc i k ≤ th i
  have A (m : ℕ) : x ≤ tc i k-th i+2*(m+1)*(th i/n) → ∃ a ≤ m,|x-Numerics.sub i n k a| ≤ th i/n := by
    simp only [abs_le,Numerics.sub]
    --> ⊢ … → ∃ a ≤ m, -(th i / ↑n) ≤ x - (tc i k - th i + (2 * ↑a + 1) * (th i / ↑n)) ∧ x - (tc i k - th i + (2 * ↑a + 1) * (th i / ↑n)) ≤ th i / ↑n
    induction m with
    --> ⊢ x ≤ tc i k - th i + 2 * (↑0 + 1) * (th i / ↑n) → ∃ a ≤ 0, …
    | zero => exact fun H => ⟨0,le_rfl,by push_cast at *;/-> H : x ≤ tc i k - th i + 2 * (0 + 1) * (th i / ↑n)  ⊢ -(th i / ↑n) ≤ x - (tc i k - th i + (2 * 0 + 1) * (th i / ↑n)) ∧ x - (tc i k - th i + (2 * 0 + 1) * (th i / ↑n)) ≤ th i / ↑n -/ constructor <;> linarith⟩
    | succ m ih =>
      --> ih : x ≤ tc i k - th i + 2 * (↑m + 1) * (th i / ↑n) → ∃ a ≤ m, -(th i / ↑n) ≤ x - (tc i k - th i + (2 * ↑a + 1) * (th i / ↑n)) ∧ x - (tc i k - th i + (2 * ↑a + 1) * (th i / ↑n)) ≤ th i / ↑n
      --> ⊢ x ≤ tc i k - th i + 2 * (↑(m + 1) + 1) * (th i / ↑n) → ∃ a ≤ m + 1, …
      intro H
      --> H : x ≤ tc i k - th i + 2 * (↑(m + 1) + 1) * (th i / ↑n)
      by_cases c : x ≤ tc i k-th i+2*(m+1)*(th i/n)
      --> c : x ≤ tc i k - th i + 2 * (↑m + 1) * (th i / ↑n)
      · obtain ⟨a,l,r⟩ := ih c;/-> a : ℕ;  l : a ≤ m;  r : -(th i / ↑n) ≤ x - (tc i k - th i + (2 * ↑a + 1) * (th i / ↑n)) ∧ x - (tc i k - th i + (2 * ↑a + 1) * (th i / ↑n)) ≤ th i / ↑n -/ exact ⟨a,by omega,r⟩
      --> c : ¬x ≤ tc i k - th i + 2 * (↑m + 1) * (th i / ↑n)
      · exact ⟨m+1,le_rfl,by push_cast at *;/-> H : x ≤ tc i k - th i + 2 * (↑m + 1 + 1) * (th i / ↑n)  ⊢ -(th i / ↑n) ≤ x - (tc i k - th i + (2 * (↑m + 1) + 1) * (th i / ↑n)) ∧ x - (tc i k - th i + (2 * (↑m + 1) + 1) * (th i / ↑n)) ≤ th i / ↑n -/ constructor <;> linarith⟩
  obtain ⟨a,l,r⟩ := A (n-1) (by rw [Nat.cast_pred n0,sub_add_cancel,mul_assoc,mul_div_cancel₀ _ (by positivity)];/-> ⊢ x ≤ tc i k - th i + 2 * th i -/ linarith)
  --> a : ℕ;  l : a ≤ n - 1;  r : |x - sub i n k a| ≤ th i / ↑n
  exact ⟨a,by omega,r⟩
lemma tree (F : Facts) (x : Space) (i : ℕ) (hi : i < nt) (h : ∀ k : Fin 3,|x k-tc i k| ≤ th i) : Good x := by
  obtain ⟨-,⟨-,H⟩|⟨n,H⟩⟩ := F.2.2.2.2.2.2.2.1 i hi
  --> H : ∀ a < 2, ∀ b < 2, ∀ c < 2, tp i + 4 * a + 2 * b + c < nt ∧ i < tp i + 4 * a + 2 * b + c ∧ th (tp i + 4 * a + 2 * b + c) = th i / 2 ∧ tc (tp i + 4 * a + 2 * b + c) 0 = sub i 2 0 a ∧ tc (tp i + 4 * a + 2 * b + c) 1 = sub i 2 1 b ∧ tc (tp i + 4 * a + 2 * b + c) 2 = sub i 2 2 c
  · choose a l r using fun k => cut two_pos (h k)
    --> a : Fin 3 → ℕ;  l : ∀ (k : Fin 3), a k < 2
    --> r : ∀ (k : Fin 3), |x.ofLp k - sub i 2 (↑k) (a k)| ≤ th i / ↑2
    obtain ⟨p,q,e,e0,e1,e2⟩ := H _ (l 0) _ (l 1) _ (l 2)
    --> p : tp i + 4 * a 0 + 2 * a 1 + a 2 < nt;  q : i < tp i + 4 * a 0 + 2 * a 1 + a 2
    --> e : th (tp i + 4 * a 0 + 2 * a 1 + a 2) = th i / 2
    --> e0 : tc (tp i + 4 * a 0 + 2 * a 1 + a 2) 0 = sub i 2 0 (a 0)
    --> e1 : tc (tp i + 4 * a 0 + 2 * a 1 + a 2) 1 = sub i 2 1 (a 1)
    --> e2 : tc (tp i + 4 * a 0 + 2 * a 1 + a 2) 2 = sub i 2 2 (a 2)
    refine tree F x _ p fun k => ?_
    --> k : Fin 3
    --> ⊢ |x.ofLp k - tc (tp i + 4 * a 0 + 2 * a 1 + a 2) ↑k| ≤ th (tp i + 4 * a 0 + 2 * a 1 + a 2)
    have := r k
    --> this : |x.ofLp k - sub i 2 (↑k) (a k)| ≤ th i / ↑2
    fin_cases k <;> simpa [e,e0,e1,e2] using this
  --> n : 0 < tn i
  --> H : ∀ a < tn i, ∀ b < tn i, ∀ c < tn i, 0 ≤ cell (sub i (tn i) 0 a) (sub i (tn i) 1 b) (sub i (tn i) 2 c) (th i / ↑(tn i)) (sv (tp i + (a * tn i + b) * tn i + c))
  · choose a l r using fun k => cut n (h k)
    --> a : Fin 3 → ℕ;  l : ∀ (k : Fin 3), a k < tn i
    --> r : ∀ (k : Fin 3), |x.ofLp k - sub i (tn i) (↑k) (a k)| ≤ th i / ↑(tn i)
    have := cellok F (H _ (l 0) _ (l 1) _ (l 2)) (x-vec (v3 (Numerics.sub i (tn i) 0 (a 0)) (Numerics.sub i (tn i) 1 (a 1)) (Numerics.sub i (tn i) 2 (a 2)))) (fun k => by
      --> k : Fin 3
      --> ⊢ |(x - vec (v3 (sub i (tn i) 0 (a 0)) (sub i (tn i) 1 (a 1)) (sub i (tn i) 2 (a 2)))).ofLp k| ≤ th i / ↑(tn i)
      have := r k
      --> this : |x.ofLp k - sub i (tn i) (↑k) (a k)| ≤ th i / ↑(tn i)
      fin_cases k <;> simpa [va,v3] using this)
    --> this : Good (vec (v3 (sub i (tn i) 0 (a 0)) (sub i (tn i) 1 (a 1)) (sub i (tn i) 2 (a 2))) + (x - vec (v3 (sub i (tn i) 0 (a 0)) (sub i (tn i) 1 (a 1)) (sub i (tn i) 2 (a 2)))))
    rwa [add_sub_cancel] at this
termination_by nt-i
decreasing_by omega
lemma good (F : Facts) (x : Space) : Good x := by
  have ⟨_,_,hb,hf,_,ht,⟨n,t,c⟩,_⟩ := F
  --> left✝² : 0 < no ∧ (∀ p < no, 0 < os p) ∧ ∀ i < 16, 0 < nm i ∧ ∀ p < no, 0 < ow i p
  --> left✝¹ : ∑ i ∈ range 16, ∑ k ∈ range 3, ek i k / 2 + (∑ p ∈ range no, ∑ q ∈ range no, eri p q - ∑ i ∈ range 16, ∑ j ∈ range 7, nz j * ea i j + en) < -135.54153
  --> hb : ∀ j < nb, 0 < bs j ∧ 0 ≤ bw j
  --> hf : ∀ j < 7 + nf, 0 ≤ fs j ∧ fs j ≤ 25 ∧ ∑ k ∈ range 3, fc j k ^ 2 ≤ 25
  --> left✝ : -172.54942 ≤ 16 * mu - (∑ i ∈ range nb, ∑ j ∈ range nb, bw i * bw j * kk (bs i + bs j) (∑ k ∈ range 3, (bc i k - bc j k) ^ 2)) / 2 + en
  --> ht : mu ≤ -∑ j ∈ range nf, |fw (7 + j)| * 1e-4 - (|∑ j ∈ range (7 + nf), fw j| + ∑ j ∈ range (7 + nf), |fw j| * 1e-4) ^ 2 / 2 - 1 / √(π * 2000000)
  --> n : 0 < nt;  t : th 0 = 1048576;  c : ∀ k < 3, tc 0 k = 0
  rcases le_total ‖x‖ 1048576 with h|h
  --> h : ‖x‖ ≤ 1048576
  · refine tree F x 0 n fun k => ?_
    --> k : Fin 3  ⊢ |x.ofLp k - tc 0 ↑k| ≤ th 0
    rw [t,c k k.2,sub_zero];/-> ⊢ |x.ofLp k| ≤ 1048576 -/ exact (PiLp.norm_apply_le x k).trans h
  --> h : 1048576 ≤ ‖x‖
  have x0 : 0<‖x‖ := by linarith only [h]
  have key (j) (hj : j<7+nf) : |sg (fs j) (RR (fs j) (x-vec (fc j)))| ≤ 0.0001 ∧ ‖uu (fs j) (x-vec (fc j))-‖x‖⁻¹•x‖ ≤ 0.0001 := by
    obtain ⟨s0,s1,c1⟩ := hf j hj
    --> s0 : 0 ≤ fs j;  s1 : fs j ≤ 25;  c1 : ∑ k ∈ range 3, fc j k ^ 2 ≤ 25
    rw [nv] at c1
    --> c1 : ‖vec (fc j)‖ ^ 2 ≤ 25
    clear * - s0 s1 c1 h x0
    generalize vec (fc j)=c at *;generalize fs j=s at *
    --> c : Space;  c1 : ‖c‖ ^ 2 ≤ 25;  s : ℝ;  s0 : 0 ≤ s;  s1 : s ≤ 25
    --> ⊢ |sg s (RR s (x - c))| ≤ 1e-4 ∧ ‖uu s (x - c) - ‖x‖⁻¹ • x‖ ≤ 1e-4
    have c2 : ‖c‖ ≤ 5 := by nlinarith
    have a := Rn s0 (x-c)
    --> a : ‖x - c‖ ≤ RR s (x - c)
    have b : RR s (x-c) ≤ ‖x-c‖+5 := sqrt_le_iff.2 ⟨by positivity,by linarith [norm_nonneg (x-c)]⟩
    have := norm_sub_le x c;have := norm_sub_norm_le x c
    --> this✝ : ‖x - c‖ ≤ ‖x‖ + ‖c‖;  this : ‖x‖ - ‖c‖ ≤ ‖x - c‖
    have e := Ru s0 (x-c);have n := un s0 (x-c)
    --> e : RR s (x - c) • uu s (x - c) = x - c;  n : ‖uu s (x - c)‖ ≤ 1
    generalize RR s (x-c)=r at *;generalize uu s (x-c)=u at *
    --> r : ℝ;  a : ‖x - c‖ ≤ r;  b : r ≤ ‖x - c‖ + 5;  u : Space;  n : ‖u‖ ≤ 1;  e : r • u = x - c
    --> ⊢ |sg s r| ≤ 1e-4 ∧ ‖u - ‖x‖⁻¹ • x‖ ≤ 1e-4
    have r1 : 100000 ≤ r := by linarith
    constructor
    --> ⊢ |sg s r| ≤ 1e-4
    · rw [sg,abs_of_nonneg (by positivity)];grw [s1,←r1];/-> ⊢ 1 / 100000 + 25 / (2 * 100000 ^ 3) ≤ 1e-4 -/ norm_num
    --> ⊢ ‖u - ‖x‖⁻¹ • x‖ ≤ 1e-4
    · have q : u-‖x‖⁻¹•x=‖x‖⁻¹•((‖x‖-r)•u-c) := by rw [sub_smul,e];/-> ⊢ u - ‖x‖⁻¹ • x = ‖x‖⁻¹ • (‖x‖ • u - (x - c) - c) -/ match_scalars <;> field_simp <;> ring
      have l : ‖‖x‖-r‖ ≤ 10 := abs_le.2 ⟨by linarith,by linarith⟩
      rw [q,norm_smul,norm_inv,norm_norm];grw [norm_sub_le,norm_smul,l,n,c2,←h];/-> ⊢ 1048576⁻¹ * (10 * 1 + 5) ≤ 1e-4 -/ norm_num
  have A : ‖AA x‖ ≤ |∑ j∈range (7+nf),fw j|+∑ j∈range (7+nf),|fw j| *0.0001 := by
    refine (norm_le_norm_add_norm_sub' _ ((∑ j∈range (7+nf),fw j)•‖x‖⁻¹•x)).trans (add_le_add (by simp [norm_smul,x0.ne']) ?_)
    --> ⊢ ‖AA x - (∑ j ∈ range (7 + nf), fw j) • ‖x‖⁻¹ • x‖ ≤ ∑ j ∈ range (7 + nf), |fw j| * 1e-4
    rw [AA,sum_smul,←sum_sub_distrib]
    --> ⊢ ‖∑ x_1 ∈ range (7 + nf), (fw x_1 • uu (fs x_1) (x - vec (fc x_1)) - fw x_1 • ‖x‖⁻¹ • x)‖ ≤ ∑ j ∈ range (7 + nf), |fw j| * 1e-4
    refine norm_sum_le_of_le _ fun j hj => ?_
    --> j : ℕ;  hj : j ∈ range (7 + nf)
    --> ⊢ ‖fw j • uu (fs j) (x - vec (fc j)) - fw j • ‖x‖⁻¹ • x‖ ≤ |fw j| * 1e-4
    rw [←smul_sub,norm_smul];/-> ⊢ ‖fw j‖ * ‖uu (fs j) (x - vec (fc j)) - ‖x‖⁻¹ • x‖ ≤ |fw j| * 1e-4 -/ exact mul_le_mul_of_nonneg_left (key j (mem_range.1 hj)).2 (abs_nonneg _)
  have B : ‖∑ j∈range nf,fw (7+j)*sg (fs (7+j)) (RR (fs (7+j)) (x-vec (fc (7+j))))‖ ≤ ∑ j∈range nf,|fw (7+j)| *0.0001 := norm_sum_le_of_le _ fun j hj => by
    --> j : ℕ;  hj : j ∈ range nf
    --> ⊢ ‖fw (7 + j) * sg (fs (7 + j)) (RR (fs (7 + j)) (x - vec (fc (7 + j))))‖ ≤ |fw (7 + j)| * 1e-4
    rw [norm_mul];/-> ⊢ ‖fw (7 + j)‖ * ‖sg (fs (7 + j)) (RR (fs (7 + j)) (x - vec (fc (7 + j))))‖ ≤ |fw (7 + j)| * 1e-4 -/ exact mul_le_mul_of_nonneg_left (key _ (by simpa using hj)).1 (abs_nonneg _)
  have C : 0 ≤ ∑ j∈range nb,bw j*K (1000000+bs j) x (vec (bc j)) := sum_nonneg fun j hj => by
    --> j : ℕ;  hj : j ∈ range nb  ⊢ 0 ≤ bw j * K (1000000 + bs j) x (vec (bc j))
    obtain ⟨a,b⟩ := hb j (mem_range.1 hj);/-> a : 0 < bs j;  b : 0 ≤ bw j -/ exact mul_nonneg b (Kp (by positivity) _ _).le
  refine ⟨1000000,by norm_num,?_⟩
  --> ⊢ mu ≤ ∑ j ∈ range nf, fw (7 + j) * sg (fs (7 + j)) (RR (fs (7 + j)) (x - vec (fc (7 + j)))) + ∑ j ∈ range nb, bw j * K (1000000 + bs j) x (vec (bc j)) - ‖AA x‖ ^ 2 / 2 - 1 / √(π * (1000000 + 1000000))
  rw [show (1000000+1000000:ℝ)=2000000 by norm_num]
  --> ⊢ mu ≤ … - 1 / √(π * 2000000)
  linarith only [ht,C,(abs_le.1 B).1,pow_le_pow_left₀ (norm_nonneg _) A 2]
section
variable {g : Cf → ℝ} (gc : ContDiff ℝ (⊤:ℕ∞) g) (gh : HasCompactSupport g) (i : Fin 16) (c : Space)
def dv (g : Cf → ℝ) (i : Fin 16) (c : Space) (s : ℝ) (x : Cf) := 2*sg s (RR s (x i-c))*g x+∑ k,uu s (x i-c) k*fderiv ℝ g x (ee i k)
lemma ua (s y k) : uu s y k=y k/RR s y := by simp [uu,inv_mul_eq_div]
include gc gh
lemma ibp {s} (h : 0<s) : HI volume (dv g i c s) 0 := by
  have p y : RR s y≠0 := by unfold RR;/-> ⊢ √(‖y‖ ^ 2 + s) ≠ 0 -/ positivity
  have c1 := gc.continuous;have c2 := gc.continuous_fderiv (by simp)
  --> c1 : Continuous g;  c2 : Continuous (fderiv ℝ g)
  have c3 : Continuous (RR s) := by unfold RR;/-> ⊢ Continuous fun y => √(‖y‖ ^ 2 + s) -/ fun_prop
  have A (k) : HI volume (fun x : Cf => (1/RR s (x i-c)-(x i k-c k)^2/RR s (x i-c)^3)*g x+(x i k-c k)/RR s (x i-c)*fderiv ℝ g x (ee i k)) 0 := by
    have a : Integrable fun x : Cf => (1/RR s (x i-c)-(x i k-c k)^2/RR s (x i-c)^3)*g x := Continuous.integrable_of_hasCompactSupport (by fun_prop (disch:=simp [p])) gh.mul_left
    have b : Integrable fun x : Cf => (x i k-c k)/RR s (x i-c)*fderiv ℝ g x (ee i k) := Continuous.integrable_of_hasCompactSupport (by fun_prop (disch:=simp [p])) (gh.fderiv_apply ℝ _).mul_left
    have d : Integrable fun x : Cf => (x i k-c k)/RR s (x i-c)*g x := Continuous.integrable_of_hasCompactSupport (by fun_prop (disch:=simp [p])) gh.mul_left
    have := integral_bilinear_hasLineDerivAt_right_eq_neg_left_of_integrable (B:=ContinuousLinearMap.mul ℝ ℝ) (v:=ee i k) a b d (fun x _ => by
      --> x : Cf;  x✝ : x ∈ tsupport g
      --> ⊢ HasLineDerivAt ℝ (fun x => …) (1 / RR s (x i - c) - ((x i).ofLp k - c.ofLp k) ^ 2 / RR s (x i - c) ^ 3) x (ee i k)
      have := ((((hasDerivAt_id' (0:ℝ)).const_add (x i k)).sub_const (c k)).fun_div ((dq (x i) c k).add_const s |>.sqrt (by positivity)) (by positivity))
      --> this : HasDerivAt (fun y => ((x i).ofLp k + y - c.ofLp k) / √(‖x i + y • EuclideanSpace.single k 1 - c‖ ^ 2 + s)) ((1 * √(‖x i + 0 • EuclideanSpace.single k 1 - c‖ ^ 2 + s) - ((x i).ofLp k + 0 - c.ofLp k) * (2 * ((x i).ofLp k - c.ofLp k) / (2 * √(‖x i + 0 • EuclideanSpace.single k 1 - c‖ ^ 2 + s)))) / √(‖x i + 0 • EuclideanSpace.single k 1 - c‖ ^ 2 + s) ^ 2) 0
      refine (this.congr_deriv ?_).congr_of_eventuallyEq (.of_forall fun t => by simp [ee,RR])
      --> ⊢ (1 * √(‖x i + 0 • EuclideanSpace.single k 1 - c‖ ^ 2 + s) - ((x i).ofLp k + 0 - c.ofLp k) * (2 * ((x i).ofLp k - c.ofLp k) / (2 * √(‖x i + 0 • EuclideanSpace.single k 1 - c‖ ^ 2 + s)))) / √(‖x i + 0 • EuclideanSpace.single k 1 - c‖ ^ 2 + s) ^ 2 = 1 / RR s (x i - c) - …
      simp only [zero_smul,add_zero,RR];field_simp) (fun x _ => (gc.differentiable (by simp) x).hasFDerivAt.hasLineDerivAt _)
    --> this : ∫ (x : Cf), ((ContinuousLinearMap.mul ℝ ℝ) (((x i).ofLp k - c.ofLp k) / RR s (x i - c))) ((fderiv ℝ g x) (ee i k)) ∂ℙ = -∫ (x : Cf), ((ContinuousLinearMap.mul ℝ ℝ) (1 / RR s (x i - c) - ((x i).ofLp k - c.ofLp k) ^ 2 / RR s (x i - c) ^ 3)) (g x) ∂ℙ
    simp only [ContinuousLinearMap.mul_apply'] at this
    --> this : ∫ (x : Cf), ((x i).ofLp k - c.ofLp k) / RR s (x i - c) * (fderiv ℝ g x) (ee i k) ∂ℙ = -∫ (x : Cf), … * g x ∂ℙ
    exact ⟨a.add b,by rw [integral_add a b,this];/-> ⊢ (∫ (a : Cf), (1 / RR s (a i - c) - ((a i).ofLp k - c.ofLp k) ^ 2 / RR s (a i - c) ^ 3) * g a) + -∫ (x : Cf), … ∂ℙ = 0 -/ ring⟩
  refine (HI.sum univ fun k _ => A k).c (fun x => ?_) (by simp)
  --> x : Cf
  --> ⊢ ∑ i_1, ((1 / RR s (x i - c) - ((x i).ofLp i_1 - c.ofLp i_1) ^ 2 / RR s (x i - c) ^ 3) * g x + ((x i).ofLp i_1 - c.ofLp i_1) / RR s (x i - c) * (fderiv ℝ g x) (ee i i_1)) = dv g i c s x
  simp only [dv,sum_add_distrib,ua,PiLp.sub_apply,←sum_mul]
  --> ⊢ (∑ i_1, …) * g x + ∑ x_1, ((x i).ofLp x_1 - c.ofLp x_1) / RR s (x i - c) * (fderiv ℝ g x) (ee i x_1) = 2 * sg s (RR s (x i - c)) * g x + ∑ x_1, ((x i).ofLp x_1 - c.ofLp x_1) / RR s (x i - c) * (fderiv ℝ g x) (ee i x_1)
  congr 2
  --> ⊢ ∑ i_1, … = 2 * sg s (RR s (x i - c))
  have e := R2 h.le (x i-c);have := p (x i-c)
  --> e : RR s (x i - c) ^ 2 = ‖x i - c‖ ^ 2 + s;  this : RR s (x i - c) ≠ 0
  simp only [ns,Fin.sum_univ_three,PiLp.sub_apply,sg] at e ⊢
  --> e : RR s (x i - c) ^ 2 = ((x i).ofLp 0 - c.ofLp 0) ^ 2 + ((x i).ofLp 1 - c.ofLp 1) ^ 2 + ((x i).ofLp 2 - c.ofLp 2) ^ 2 + s
  --> ⊢ 1 / RR s (x i - c) - ((x i).ofLp 0 - c.ofLp 0) ^ 2 / RR s (x i - c) ^ 3 + (1 / RR s (x i - c) - ((x i).ofLp 1 - c.ofLp 1) ^ 2 / RR s (x i - c) ^ 3) + (1 / RR s (x i - c) - ((x i).ofLp 2 - c.ofLp 2) ^ 2 / RR s (x i - c) ^ 3) = 2 * (1 / RR s (x i - c) + s / (2 * RR s (x i - c) ^ 3))
  field_simp;/-> ⊢ RR s (x i - c) ^ 2 - ((x i).ofLp 0 - c.ofLp 0) ^ 2 + (RR s (x i - c) ^ 2 - ((x i).ofLp 1 - c.ofLp 1) ^ 2) + (RR s (x i - c) ^ 2 - ((x i).ofLp 2 - c.ofLp 2) ^ 2) = RR s (x i - c) ^ 2 * 2 + s -/ linarith
lemma ibp0 {s} (h : 0 ≤ s) : HI volume (dv g i c s) 0 := by
  rcases h.eq_or_lt with rfl|h
  swap;/-> h : 0 < s -/ exact ibp gc gh i c h
  --> h : 0 ≤ 0  ⊢ HI ℙ (dv g i c 0) 0
  have c1 := gc.continuous;have c2 := gc.continuous_fderiv (by simp)
  --> c1 : Continuous g;  c2 : Continuous (fderiv ℝ g)
  have ne : ∀ᵐ x : Cf,x i≠c := Measure.ae_eval_ne (fun _ : Fin 16 => (volume : Measure Space)) i c
  have I : Integrable fun x : Cf => 3*(1/‖x i-c‖*‖g x‖)+∑ k,‖fderiv ℝ g x (ee i k)‖ := (((cint c1.norm gh.norm).1 i c).const_mul 3).add (integrable_finset_sum _ fun k _ => (Continuous.integrable_of_hasCompactSupport (by fun_prop) (gh.fderiv_apply ℝ _)).norm)
  have B (s) (h : 0 ≤ s) : ∀ᵐ x : Cf,‖dv g i c s x‖ ≤ 3*(1/‖x i-c‖*‖g x‖)+∑ k,‖fderiv ℝ g x (ee i k)‖ := by
    filter_upwards [ne] with x hx
    --> x : Cf;  hx : x i ≠ c
    have p := norm_sub_pos_iff.2 hx;have l := Rn h (x i-c);have q := p.trans_le l
    --> p : 0 < ‖x i - c‖;  l : ‖x i - c‖ ≤ RR s (x i - c);  q : 0 < RR s (x i - c)
    refine norm_add_le_of_le ?_ (norm_sum_le_of_le _ fun k _ => ?_)
    --> ⊢ ‖2 * sg s (RR s (x i - c)) * g x‖ ≤ 3 * (1 / ‖x i - c‖ * ‖g x‖)
    · rw [norm_mul,←mul_assoc];gcongr
      --> ⊢ ‖2 * sg s (RR s (x i - c))‖ ≤ 3 * (1 / ‖x i - c‖)
      rw [sg,norm_of_nonneg (by positivity)]
      --> ⊢ 2 * (1 / RR s (x i - c) + s / (2 * RR s (x i - c) ^ 3)) ≤ 3 * (1 / ‖x i - c‖)
      refine le_trans (b:=3*(1/RR s (x i-c))) ?_ (by gcongr)
      --> ⊢ 2 * (1 / RR s (x i - c) + s / (2 * RR s (x i - c) ^ 3)) ≤ 3 * (1 / RR s (x i - c))
      field_simp;/-> ⊢ 2 * RR s (x i - c) ^ 2 + s ≤ RR s (x i - c) ^ 2 * 3 -/ linarith [R2 h (x i-c),sq_nonneg ‖x i-c‖]
    --> k : Fin 3;  x✝ : k ∈ univ
    --> ⊢ ‖(uu s (x i - c)).ofLp k * (fderiv ℝ g x) (ee i k)‖ ≤ ‖(fderiv ℝ g x) (ee i k)‖
    · rw [norm_mul];/-> ⊢ ‖(uu s (x i - c)).ofLp k‖ * ‖(fderiv ℝ g x) (ee i k)‖ ≤ ‖(fderiv ℝ g x) (ee i k)‖ -/ exact mul_le_of_le_one_left (norm_nonneg _) ((PiLp.norm_apply_le _ k).trans (un h _))
  have ev : ∀ᶠ s in 𝓝[>] (0:ℝ),0<s := self_mem_nhdsWithin
  have T := tendsto_integral_filter_of_dominated_convergence (f:=dv g i c 0) _ (ev.mono fun s h => (ibp gc gh i c h).i.1) (ev.mono fun s h => B s h.le) I (by
    --> ⊢ ∀ᵐ (a : Cf), Tendsto (fun n => dv g i c n a) (𝓝[>] 0) (𝓝 (dv g i c 0 a))
    filter_upwards [ne] with x hx
    --> x : Cf;  hx : x i ≠ c  ⊢ Tendsto (fun n => dv g i c n x) (𝓝[>] 0) (𝓝 (dv g i c 0 x))
    have p := norm_sub_pos_iff.2 hx
    --> p : 0 < ‖x i - c‖
    have : ContinuousAt (fun s => dv g i c s x) 0 := by simp only [dv,sg,ua,RR,Fin.sum_univ_three];/-> ⊢ ContinuousAt (fun s => 2 * (1 / √(‖x i - c‖ ^ 2 + s) + s / (2 * √(‖x i - c‖ ^ 2 + s) ^ 3)) * g x + ((x i - c).ofLp 0 / √(‖x i - c‖ ^ 2 + s) * (fderiv ℝ g x) (ee i 0) + (x i - c).ofLp 1 / √(‖x i - c‖ ^ 2 + s) * (fderiv ℝ g x) (ee i 1) + (x i - c).ofLp 2 / √(‖x i - c‖ ^ 2 + s) * (fderiv ℝ g x) (ee i 2))) 0 -/ fun_prop (disch:=positivity)
    exact this.tendsto.mono_left nhdsWithin_le_nhds)
  --> T : Tendsto (fun n => ∫ (a : Cf), dv g i c n a) (𝓝[>] 0) (𝓝 (∫ (a : Cf), dv g i c 0 a))
  refine ⟨I.mono' (Measurable.aestronglyMeasurable ?_) (B 0 le_rfl),tendsto_nhds_unique T (tendsto_const_nhds.congr' (ev.mono fun s h => (ibp gc gh i c h).e.symm))⟩
  --> ⊢ Measurable (dv g i c 0)
  unfold dv;simp only [sg,ua,RR];/-> ⊢ Measurable fun x => 2 * (1 / √(‖x i - c‖ ^ 2 + 0) + 0 / (2 * √(‖x i - c‖ ^ 2 + 0) ^ 3)) * g x + ∑ x_1, (x i - c).ofLp x_1 / √(‖x i - c‖ ^ 2 + 0) * (fderiv ℝ g x) (ee i x_1) -/ fun_prop
end
def DD := ∑ i∈range nb,∑ j∈range nb,bw i*bw j*K (bs i+bs j) (vec (bc i)) (vec (bc j))
def SS (x : Space) := ∑ j∈range (7+nf),fw j*sg (fs j) (RR (fs j) (x-vec (fc j)))
lemma point (F : Facts) (x : Cf) (ne : ∀ i j,i≠j → x i≠x j) : 16*mu-DD/2+en ≤ particles.potential x+∑ i,(SS (x i)-‖AA (x i)‖^2/2) := by
  choose s s0 H using fun i => good F (x i)
  --> s : Fin 16 → ℝ;  s0 : ∀ (i : Fin 16), 0 < s i
  --> H : ∀ (i : Fin 16), mu ≤ ∑ j ∈ range nf, fw (7 + j) * sg (fs (7 + j)) (RR (fs (7 + j)) (x i - vec (fc (7 + j)))) + ∑ j ∈ range nb, bw j * K (s i + bs j) (x i) (vec (bc j)) - ‖AA (x i)‖ ^ 2 / 2 - 1 / √(π * (s i + s i))
  have P := PD ((univ : Finset (Fin 16)).disjSum (range nb)) (Sum.elim (fun _ => -1) bw) (Sum.elim s bs) (Sum.elim x fun j => vec (bc j)) (by
    --> ⊢ ∀ i ∈ univ.disjSum (range nb), 0 < Sum.elim s bs i
    rintro (i|j) h
    --> i : Fin 16;  h : Sum.inl i ∈ univ.disjSum (range nb)  ⊢ 0 < Sum.elim s bs (Sum.inl i)
    exacts [s0 i,(F.2.2.1 j (by simpa using h)).1])
  --> P : 0 ≤ ∑ i ∈ univ.disjSum (range nb), ∑ j ∈ univ.disjSum (range nb), Sum.elim (fun x => -1) bw i * Sum.elim (fun x => -1) bw j * K (Sum.elim s bs i + Sum.elim s bs j) (Sum.elim x (fun j => vec (bc j)) i) (Sum.elim x (fun j => vec (bc j)) j)
  simp only [sum_disjSum,Sum.elim_inl,Sum.elim_inr,sum_add_distrib,neg_mul,mul_neg,one_mul,mul_one,neg_neg,sum_neg_distrib] at P
  --> P : 0 ≤ -(-∑ x_1, ∑ x_2, K (s x_1 + s x_2) (x x_1) (x x_2) + ∑ x_1 ∈ range nb, ∑ x_2, bw x_1 * K (bs x_1 + s x_2) (vec (bc x_1)) (x x_2)) + (-∑ x_1, ∑ x_2 ∈ range nb, bw x_2 * K (s x_1 + bs x_2) (x x_1) (vec (bc x_2)) + ∑ x ∈ range nb, ∑ x_1 ∈ range nb, bw x * bw x_1 * K (bs x + bs x_1) (vec (bc x)) (vec (bc x_1)))
  rw [tri _ fun i j => by rw [Ks,add_comm],sum_comm (s:=range nb) (t:=univ)] at P
  --> P : 0 ≤ -(-(2 * ∑ i, ∑ j < i, K (s i + s j) (x i) (x j) + ∑ i, K (s i + s i) (x i) (x i)) + ∑ y, ∑ x_1 ∈ range nb, bw x_1 * K (bs x_1 + s y) (vec (bc x_1)) (x y)) + …
  have e (s a) : K s a a=2*(1/√(π*s)) := by simp [K,kk,boys,div_eq_mul_inv]
  have f (i j) : K (bs j+s i) (vec (bc j)) (x i)=K (s i+bs j) (x i) (vec (bc j)) := by rw [Ks,add_comm]
  simp only [e,f,←mul_sum] at P
  --> P : 0 ≤ -(-(… + 2 * ∑ i, 1 / √(π * (s i + s i))) + …) + (-∑ x_1, ∑ x_2 ∈ range nb, bw x_2 * K (s x_1 + bs x_2) (x x_1) (vec (bc x_2)) + …)
  have Q := sum_le_sum (s:=univ) fun i _ => sum_le_sum (s:=Iio i) fun j h => Kle (add_pos (s0 i) (s0 j)) (ne i j (mem_Iio.1 h).ne')
  --> Q : ∑ i, ∑ i_1 < i, K (s i + s i_1) (x i) (x i_1) ≤ ∑ i, ∑ i_1 < i, 1 / ‖x i - x i_1‖
  have R := sum_le_sum (s:=univ) fun i _ => H i
  --> R : ∑ i, mu ≤ ∑ i, (∑ j ∈ range nf, fw (7 + j) * sg (fs (7 + j)) (RR (fs (7 + j)) (x i - vec (fc (7 + j)))) + ∑ j ∈ range nb, bw j * K (s i + bs j) (x i) (vec (bc j)) - ‖AA (x i)‖ ^ 2 / 2 - 1 / √(π * (s i + s i)))
  have S (y) : ∑ j∈range 7,fw j*sg (fs j) (RR (fs j) (y-vec (fc j)))=∑ j∈range 7,nz j*(1/‖y-vec (nc j)‖) := sum_congr rfl fun j h => by simp [fw,fs,fc,vec,mem_range.1 h,sg,RR]
  simp only [pot,SS,DD,sum_range_add _ 7 nf,S,sum_add_distrib,sum_sub_distrib,sum_const,card_univ,Fintype.card_fin,nsmul_eq_mul,Nat.cast_ofNat] at R ⊢
  --> R : 16 * mu ≤ ∑ x_1, ∑ j ∈ range nf, fw (7 + j) * sg (fs (7 + j)) (RR (fs (7 + j)) (x x_1 - vec (fc (7 + j)))) + ∑ x_1, ∑ j ∈ range nb, bw j * K (s x_1 + bs j) (x x_1) (vec (bc j)) - ∑ x_1, ‖AA (x x_1)‖ ^ 2 / 2 - ∑ x, 1 / √(π * (s x + s x))
  --> ⊢ 16 * mu - (∑ i ∈ range nb, ∑ j ∈ range nb, bw i * bw j * K (bs i + bs j) (vec (bc i)) (vec (bc j))) / 2 + en ≤ ∑ i, ∑ j < i, 1 / ‖x i - x j‖ - ∑ i, ∑ j ∈ range 7, nz j * (1 / ‖x i - vec (nc j)‖) + en + (∑ i, ∑ j ∈ range 7, nz j * (1 / ‖x i - vec (nc j)‖) + ∑ x_1, ∑ x_2 ∈ range nf, fw (7 + x_2) * sg (fs (7 + x_2)) (RR (fs (7 + x_2)) (x x_1 - vec (fc (7 + x_2)))) - ∑ x_1, ‖AA (x x_1)‖ ^ 2 / 2)
  linarith only [P,Q,R]
lemma lowerB (F : Facts) (f) (h : particles.IsState f) : 16*mu-DD/2+en ≤ particles.energy f := by
  obtain ⟨c,h,-,n⟩ := h
  --> c : ContDiff ℝ (↑⊤) f;  h : HasCompactSupport f;  n : ∫ (x : Fin 16 → Space), f x ^ 2 = 1
  have I := HI.sum univ fun i _ => (HI.sum (range (7+nf)) fun j hj => (ibp0 (c.pow 2) (cs2 h) i (vec (fc j)) (F.2.2.2.1 j (mem_range.1 hj)).1).mul (fw j)).mul (1/2)
  --> I : HI ℙ (fun x => ∑ i, 1 / 2 * ∑ i_1 ∈ range (7 + nf), fw i_1 * dv (fun x => f x ^ 2) i (vec (fc i_1)) (fs i_1) x) (∑ i, 1 / 2 * ∑ i ∈ range (7 + nf), fw i * 0)
  have ne : ∀ᵐ x : Cf,∀ i j,i≠j → x i≠x j := by
    simp only [ae_all_iff];intro i j ne
    --> i j : Fin 16;  ne : i ≠ j  ⊢ ∀ᵐ (a : Cf), a i ≠ a j
    have := Measure.addHaar_submodule (volume : Measure Cf) (LinearMap.eqLocus (LinearMap.proj i : Cf →ₗ[ℝ] Space) (LinearMap.proj j)) (fun e => by
      --> e : (LinearMap.proj i).eqLocus (LinearMap.proj j) = ⊤  ⊢ False
      have := Submodule.eq_top_iff'.1 e (ee i 0)
      --> this : ee i 0 ∈ (LinearMap.proj i).eqLocus (LinearMap.proj j)
      simp [ee,ne.symm] at this)
    --> this : ℙ ↑((LinearMap.proj i).eqLocus (LinearMap.proj j)) = 0
    exact measure_eq_zero_iff_ae_notMem.1 this
  have := ((HI.of n one_ne_zero).mul (16*mu-DD/2+en)).le ((eint c h).add I) (by
    --> ⊢ ∀ᵐ (x : Fin 16 → Space), (16 * mu - DD / 2 + en) * f x ^ 2 ≤ kinetic particles.mass f x + particles.potential x * f x ^ 2 + ∑ i, 1 / 2 * ∑ i_1 ∈ range (7 + nf), fw i_1 * dv (fun x => f x ^ 2) i (vec (fc i_1)) (fs i_1) x
    filter_upwards [ne] with x hx
    --> x : Fin 16 → Space;  hx : ∀ (i j : Fin 16), i ≠ j → x i ≠ x j
    refine (mul_le_mul_of_nonneg_right (point F x hx) (sq_nonneg _)).trans ?_
    --> ⊢ (particles.potential x + ∑ i, (SS (x i) - ‖AA (x i)‖ ^ 2 / 2)) * f x ^ 2 ≤ …
    rw [add_mul,add_comm (kinetic _ _ _),add_assoc,add_le_add_iff_left,kin,sum_mul,←sum_add_distrib]
    --> ⊢ ∑ i, (SS (x i) - ‖AA (x i)‖ ^ 2 / 2) * f x ^ 2 ≤ ∑ x_1, (∑ k, (fderiv ℝ f x) (ee x_1 k) ^ 2 / 2 + 1 / 2 * ∑ i ∈ range (7 + nf), fw i * dv (fun x => f x ^ 2) x_1 (vec (fc i)) (fs i) x)
    refine sum_le_sum fun i _ => ?_
    --> i : Fin 16;  x✝ : i ∈ univ
    --> ⊢ … ≤ ∑ k, (fderiv ℝ f x) (ee i k) ^ 2 / 2 + 1 / 2 * ∑ i_1 ∈ range (7 + nf), fw i_1 * dv (fun x => f x ^ 2) i (vec (fc i_1)) (fs i_1) x
    have e (g) : ∑ j∈range (7+nf),fw j*dv g i (vec (fc j)) (fs j) x=SS (x i)*(2*g x)+∑ k,AA (x i) k*fderiv ℝ g x (ee i k) := by
      simp [dv,SS,AA,Fin.sum_univ_three,sum_mul,←sum_add_distrib]
      exact sum_congr rfl fun j _ => by ring
    rw [e,((c.differentiable (by simp) x).hasFDerivAt.pow 2).fderiv]
    --> ⊢ … ≤ … + 1 / 2 * (SS (x i) * (2 * f x ^ 2) + ∑ k, (AA (x i)).ofLp k * ((2 • f x ^ (2 - 1)) • fderiv ℝ f x) (ee i k))
    have q k := sq_nonneg (fderiv ℝ f x (ee i k)+AA (x i) k*f x)
    --> q : ∀ (k : Fin 3), 0 ≤ ((fderiv ℝ f x) (ee i k) + (AA (x i)).ofLp k * f x) ^ 2
    simp [ns,Fin.sum_univ_three];/-> ⊢ (SS (x i) - ((AA (x i)).ofLp 0 ^ 2 + (AA (x i)).ofLp 1 ^ 2 + (AA (x i)).ofLp 2 ^ 2) / 2) * f x ^ 2 ≤ (fderiv ℝ f x) (ee i 0) ^ 2 / 2 + (fderiv ℝ f x) (ee i 1) ^ 2 / 2 + (fderiv ℝ f x) (ee i 2) ^ 2 / 2 + 2⁻¹ * (SS (x i) * (2 * f x ^ 2) + ((AA (x i)).ofLp 0 * (2 * f x * (fderiv ℝ f x) (ee i 0)) + (AA (x i)).ofLp 1 * (2 * f x * (fderiv ℝ f x) (ee i 1)) + (AA (x i)).ofLp 2 * (2 * f x * (fderiv ℝ f x) (ee i 2)))) -/ linarith only [q 0,q 1,q 2])
  --> this : (16 * mu - DD / 2 + en) * 1 ≤ particles.energy f + ∑ i, 1 / 2 * ∑ i ∈ range (7 + nf), fw i * 0
  simpa using this
theorem main : Facts → Claim (-172.54942) ∧ ¬Claim (-135.54153) := by
  intro F
  --> F : Facts
  have a := F.2.2.2.2.1
  --> a : -172.54942 ≤ 16 * mu - (∑ i ∈ range nb, ∑ j ∈ range nb, bw i * bw j * kk (bs i + bs j) (∑ k ∈ range 3, (bc i k - bc j k) ^ 2)) / 2 + en
  have l := lowerB F
  --> l : ∀ (f : (Fin 16 → Space) → ℝ), particles.IsState f → 16 * mu - DD / 2 + en ≤ particles.energy f
  simp only [DD,K,vn] at l
  --> l : ∀ (f : (Fin 16 → Space) → ℝ), particles.IsState f → 16 * mu - (∑ x ∈ range nb, ∑ x_1 ∈ range nb, bw x * bw x_1 * kk (bs x + bs x_1) (∑ k ∈ range 3, (bc x k - bc x_1 k) ^ 2)) / 2 + en ≤ particles.energy f
  constructor
  --> ⊢ Claim (-172.54942)
  · exact Real.le_sInf (by rintro _ ⟨f,h,rfl⟩;exact a.trans (l f h)) (by norm_num)
  --> ⊢ ¬Claim (-135.54153)
  · intro c
    --> c : Claim (-135.54153)  ⊢ False
    exact F.2.1.not_ge (upperB F fun f h => le_trans c (csInf_le ⟨16*mu-DD/2+en,by rintro _ ⟨f,h,rfl⟩;exact lowerB F f h⟩ ⟨f,h,rfl⟩))
```
